# Be₂²⁺: mass polarisation: bounds proved in Lean

## Problem

I want rigorous lower and upper bounds on the correlation of the electrons' momenta, which sets the specific mass shift, in the ground state of Be₂²⁺ with its nuclei 8 bohr apart. That is the mean of pᵢ · pⱼ summed over the pairs of electrons, in atomic units. The Hamiltonian is the nonrelativistic Coulomb one, with fixed point nuclei, whose positions the Lean file below gives in bohr. If the lowest level is degenerate, I want the least value over its real wave functions.

## Result

The exact value is between -49.583 and 107.198.

## The claim in Lean 4

```lean
import Mathlib

open MeasureTheory

abbrev Space := EuclideanSpace ℝ (Fin 3)

/-- `N` quantum particles: their masses, their potential energy, and a condition on their wave function. -/
structure Particles (N : ℕ) where
  mass : Fin N → ℝ
  potential : (Fin N → Space) → ℝ
  Allowed : ((Fin N → Space) → ℝ) → Prop

def Particles.IsState {N : ℕ} (S : Particles N) (ψ : (Fin N → Space) → ℝ) : Prop :=
  ContDiff ℝ (⊤ : ℕ∞) ψ ∧ HasCompactSupport ψ ∧ S.Allowed ψ ∧ ∫ x, ψ x ^ 2 = 1

noncomputable def kinetic {N : ℕ} (mass : Fin N → ℝ) (ψ : (Fin N → Space) → ℝ)
    (x : Fin N → Space) : ℝ :=
  ∑ i, ∑ k, fderiv ℝ ψ x (Pi.single i (EuclideanSpace.single k 1)) ^ 2 / (2 * mass i)

noncomputable def Particles.energy {N : ℕ} (S : Particles N) (ψ : (Fin N → Space) → ℝ) : ℝ :=
  ∫ x, (kinetic S.mass ψ x + S.potential x * ψ x ^ 2)

noncomputable def Particles.groundEnergy {N : ℕ} (S : Particles N) : ℝ :=
  sInf (S.energy '' {ψ | S.IsState ψ})

/-- The Pauli principle for electrons, of which the first `up` have spin up and the rest spin down. -/
def Pauli {N : ℕ} (up : ℕ) (ψ : (Fin N → Space) → ℝ) : Prop :=
  ∀ i j : Fin N, i ≠ j → (i.val < up ↔ j.val < up) → ∀ x, ψ (x ∘ Equiv.swap i j) = -ψ x

/-- The Coulomb energy of electrons at `x`, among nuclei given as (charge, position). -/
noncomputable def coulomb {N : ℕ} (nuclei : List (ℝ × Space)) (x : Fin N → Space) : ℝ :=
  ∑ i, ((∑ j ∈ Finset.Iio i, 1 / ‖x i - x j‖) - (nuclei.map fun n => n.1 / ‖x i - n.2‖).sum)

/-- The Coulomb repulsion of the nuclei, with each pair counted once. -/
noncomputable def nuclearRepulsion : List (ℝ × Space) → ℝ
  | [] => 0
  | n :: rest => (rest.map fun m => n.1 * m.1 / ‖n.2 - m.2‖).sum + nuclearRepulsion rest

/-- `N` electrons, `up` of them with spin up, among fixed nuclei. -/
noncomputable def molecule (N up : ℕ) (nuclei : List (ℝ × Space)) : Particles N where
  mass _ := 1
  potential x := coulomb nuclei x + nuclearRepulsion nuclei
  Allowed := Pauli up

/-- The same particles, with a further condition on their wave function. -/
def Particles.restrict {N : ℕ} (S : Particles N) (P : ((Fin N → Space) → ℝ) → Prop) : Particles N :=
  { S with Allowed := fun ψ => S.Allowed ψ ∧ P ψ }

/-- The same particles, with `V` added to their potential energy. -/
def Particles.perturb {N : ℕ} (S : Particles N) (V : (Fin N → Space) → ℝ) : Particles N :=
  { S with potential := fun x => S.potential x + V x }

/-- The energy levels, by the min-max principle. They are counted from 0, with multiplicity. -/
noncomputable def Particles.level {N : ℕ} (S : Particles N) (k : ℕ) : ℝ :=
  sInf {E | ∃ ψ : Fin (k + 1) → (Fin N → Space) → ℝ, ∀ c : Fin (k + 1) → ℝ, ∑ a, c a ^ 2 = 1 →
    S.IsState (∑ a, c a • ψ a) ∧ S.energy (∑ a, c a • ψ a) ≤ E}

noncomputable def mean {N : ℕ} (f ψ : (Fin N → Space) → ℝ) : ℝ :=
  ∫ x, f x * ψ x ^ 2

/-- The value of `A` in the ground state, or its least value if there are several: the lower limit of
`A ψ` as the energy of `ψ` tends to the lowest. -/
noncomputable def Particles.groundValue {N : ℕ} (S : Particles N) (A : ((Fin N → Space) → ℝ) → ℝ) : ℝ :=
  sSup {a | ∃ ε > 0, ∀ ψ, S.IsState ψ → S.energy ψ ≤ S.groundEnergy + ε → a ≤ A ψ}

/-- The mean of pᵢ · pⱼ, summed over the pairs of electrons. -/
noncomputable def momentumCorrelation {N : ℕ} (ψ : (Fin N → Space) → ℝ) : ℝ :=
  ∫ x, ∑ i, ∑ j ∈ Finset.Iio i, ∑ k,
    fderiv ℝ ψ x (Pi.single i (EuclideanSpace.single k 1)) *
      fderiv ℝ ψ x (Pi.single j (EuclideanSpace.single k 1))

noncomputable def nuclei : List (ℝ × Space) :=
  [(4, !₂[0, 0, -4]), (4, !₂[0, 0, 4])]

noncomputable def quantity : ℝ :=
  (molecule 6 3 nuclei).groundValue momentumCorrelation

def Claim (bound : ℝ) : Prop :=
  bound ≤ quantity
```

No numerical facts are assumed, so `Facts` below is just `True`.

## Proof

Comments that start with `-->` or `/->` are Lean's own output: what is new in the first goal and its hypotheses before the next tactic, apart from very long entries. In them, … is a subterm that hasn't changed since that goal or hypothesis was last shown.

```lean
set_option maxHeartbeats 4000000
noncomputable section
open Filter Topology
def ev : List ℚ → ℝ → ℝ | [],_ => 0 | a::p,x => a+x*ev p x
def ad : List ℚ → List ℚ → List ℚ | [],q => q | a::p,[] => a::p | a::p,b::q => (a+b)::ad p q
def sc (c:ℚ) : List ℚ → List ℚ | [] => [] | a::p => (c*a)::sc c p
def mu : List ℚ → List ℚ → List ℚ | [],_ => [] | a::p,q => ad (sc a q) (0::mu p q)
def de : List ℚ → List ℚ | [] => [] | _::p => ad p (0::de p)
@[simp] lemma ev_ad (p q x) : ev (ad p q) x=ev p x+ev q x := by
  induction p generalizing q with
  | nil => simp [ad,ev]
  | cons a p h => cases q <;> simp [ad,ev,h]; ring
@[simp] lemma ev_sc (c p x) : ev (sc c p) x=c*ev p x := by
  induction p <;> simp [sc,ev, *]; ring
@[simp] lemma ev_mu (p q x) : ev (mu p q) x=ev p x*ev q x := by
  induction p <;> simp [mu,ev, *]; ring
@[fun_prop] lemma ev_s (p) {n} : ContDiff ℝ n (fun x=>ev p x) := by
  induction p <;> simp only [ev] <;> fun_prop
@[fun_prop] lemma ev_c (p) : Continuous (fun x=>ev p x) := (ev_s p (n:=0)).continuous
lemma ev_d (p x) : HasDerivAt (ev p) (ev (de p) x) x := by
  induction p with
  | nil => exact hasDerivAt_const x (0:ℝ)
  | cons a p h => exact (((hasDerivAt_id x).mul h).const_add (a:ℝ)).congr_deriv (by simp [de,ev])
def it (R:ℚ) : List ℚ → ℕ → ℚ | [],_ => 0 | a::p,n => a*(R^(n+1)/(n+1))+it R p (n+1)
lemma ev_i (R:ℚ) (p n) : ∫ r in (0:ℝ)..R, r^n*ev p r=it R p n := by
  induction p generalizing n with
  --> ⊢ ∫ (r : ℝ) in 0..↑R, r ^ n * ev [] r = ↑(it R [] n)
  | nil => simp [ev,it]
  | cons a p h =>
    --> a : ℚ;  h : ∀ (n : ℕ), ∫ (r : ℝ) in 0..↑R, r ^ n * ev p r = ↑(it R p n)
    --> ⊢ ∫ (r : ℝ) in 0..↑R, r ^ n * ev (a :: p) r = ↑(it R (a :: p) n)
    have e (r:ℝ) : r^n*ev (a::p) r=a*r^n+r^(n+1)*ev p r := by simp only [ev]; /-> ⊢ r ^ n * (↑a + r * ev p r) = ↑a * r ^ n + r ^ (n + 1) * ev p r -/ ring
    simp only [e]
    --> ⊢ ∫ (r : ℝ) in 0..↑R, ↑a * r ^ n + r ^ (n + 1) * ev p r = ↑(it R (a :: p) n)
    rw [intervalIntegral.integral_add (Continuous.intervalIntegrable (by fun_prop) _ _) (Continuous.intervalIntegrable (by fun_prop) _ _),h]
    --> ⊢ (∫ (x : ℝ) in 0..↑R, ↑a * x ^ n) + ↑(it R p (n + 1)) = ↑(it R (a :: p) n)
    simp [it]
def sp : List ℚ → List ℚ | [] => [] | a::p => a::0::sp p
lemma ev_sp (p x) : ev (sp p) x=ev p (x^2) := by
  induction p <;> simp [sp,ev, *]; /-> head✝ : ℚ;  tail_ih✝ : ev (sp tail✝) x = ev tail✝ (x ^ 2)  ⊢ x * (x * ev tail✝ (x ^ 2)) = x ^ 2 * ev tail✝ (x ^ 2) -/ ring
def sh (c:ℚ) : List ℚ → List ℚ | [] => [] | a::p => ad (a::sh c p) (sc c (sh c p))
lemma ev_sh (c p x) : ev (sh c p) x=ev p (x+c) := by
  induction p <;> simp [sh,ev, *]; /-> tail_ih✝ : ev (sh c tail✝) x = ev tail✝ (x + ↑c)  ⊢ ↑head✝ + x * ev tail✝ (x + ↑c) + ↑c * ev tail✝ (x + ↑c) = ↑head✝ + (x + ↑c) * ev tail✝ (x + ↑c) -/ ring
def lo (w:ℚ) : List ℚ → ℚ | [] => 0 | a::p => a+w*min 0 (lo w p)
lemma ev_lo (w:ℚ) (p) (x:ℝ) (h:0 ≤ x) (g:x ≤ w) : lo w p  ≤  ev p x := by
  induction p with
  | nil => simp [lo,ev]
  | cons a p i =>
    simp [lo,ev]
    nlinarith [min_le_left (0:ℝ) (lo w p),(min_le_right (0:ℝ) (lo w p)).trans i]
def ck (p:List ℚ) : ℕ → ℚ → ℚ → Bool
  | 0,_,_ => false
  | n+1,a,b => decide (0 ≤ lo (b-a) (sh a p)) || (ck p n a ((a+b)/2) && ck p n ((a+b)/2) b)
lemma ev_ck {p n a b} (h:ck p n a b=true) (x:ℝ) (l:a ≤ x) (u:x ≤ b) : 0 ≤ ev p x := by
  induction n generalizing a b with
  --> h : ck p 0 a b = true
  | zero => simp [ck] at h
  | succ n i =>
    --> i : ∀ {a b : ℚ}, ck p n a b = true → ↑a ≤ x → x ≤ ↑b → 0 ≤ ev p x;  h : ck p (n + 1) a b = true
    simp [ck] at h
    --> h : 0 ≤ lo (b - a) (sh a p) ∨ ck p n a ((a + b) / 2) = true ∧ ck p n ((a + b) / 2) b = true
    rcases h with h|⟨h,g⟩
    --> h : 0 ≤ lo (b - a) (sh a p)
    · have := ev_lo (b-a) (sh a p) (x-a) (by linarith) (by simpa)
      --> this : ↑(lo (b - a) (sh a p)) ≤ ev (sh a p) (x - ↑a)
      simp [ev_sh] at this
      --> this : ↑(lo (b - a) (sh a p)) ≤ ev p x
      exact le_trans (by exact_mod_cast h) this
    --> h : ck p n a ((a + b) / 2) = true;  g : ck p n ((a + b) / 2) b = true
    · rcases le_total x ((a+b)/2:ℚ) with t|t
      --> t : x ≤ ↑((a + b) / 2)
      exacts [i h l t,i g t u]

abbrev C := Fin 6 → Space
abbrev e3 (k:Fin 3) : Space := EuclideanSpace.single k 1
abbrev ee (i:Fin 6) (k:Fin 3) : C := Pi.single i (e3 k)
instance : (volume:Measure C).IsAddHaarMeasure := Measure.pi.isAddHaarMeasure _
section
variable {X:Type} [NormedAddCommGroup X] [NormedSpace ℝ X]
structure Nice (f:X→ℝ) : Prop where
  s : ContDiff ℝ (⊤:ℕ∞) f
  k : HasCompactSupport f
variable {f:X→ℝ}
lemma Nice.d (h:Nice f) : Differentiable ℝ f := h.s.differentiable (by simp)
lemma Nice.c (h:Nice f) (v) : Continuous (fun x=>fderiv ℝ f x v) := (h.s.continuous_fderiv (by simp)).clm_apply continuous_const
variable [MeasureSpace X] [BorelSpace X] [FiniteDimensional ℝ X] [(volume:Measure X).IsAddHaarMeasure]
lemma Nice.i (h:Nice f) {W:X→ℝ} (w:Continuous W) : Integrable (fun x=>W x*f x^2) := by
  simp only [sq]
  --> ⊢ Integrable (fun x => W x * (f x * f x)) volume
  exact (w.mul (h.s.continuous.mul h.s.continuous)).integrable_of_hasCompactSupport h.k.mul_left.mul_left
lemma Nice.j (h:Nice f) (v w) : Integrable (fun x=>fderiv ℝ f x v*fderiv ℝ f x w) :=
  ((h.c v).mul (h.c w)).integrable_of_hasCompactSupport (h.k.fderiv_apply ℝ w).mul_left
lemma ibp (s:ContDiff ℝ 1 f) (k:HasCompactSupport f) (v) : Integrable (fun x=>fderiv ℝ f x v) ∧ ∫ x,fderiv ℝ f x v=0 := by
  have i : Integrable (fun x=>fderiv ℝ f x v) := ((s.continuous_fderiv (by simp)).clm_apply continuous_const).integrable_of_hasCompactSupport (k.fderiv_apply ℝ v)
  refine ⟨i,?_⟩
  --> ⊢ ∫ (x : X), (fderiv ℝ f x) v = 0
  have := integral_mul_fderiv_eq_neg_fderiv_mul_of_integrable (μ:=volume) (f:=fun _:X=>(1:ℝ)) (g:=f) (v:=v) (by simp) (by simpa using i) (by simpa using s.continuous.integrable_of_hasCompactSupport k) (by simp) (by intros; /-> a✝ : x✝ ∈ tsupport fun x => 1  ⊢ DifferentiableAt ℝ f x✝ -/ exact s.differentiable (by simp) _)
  --> this : ∫ (x : X), 1 * (fderiv ℝ f x) v = -∫ (x : X), (fderiv ℝ (fun x => 1) x) v * f x
  simpa using this
end
def HI (f:C→ℝ) (a:ℝ) := Integrable f ∧ ∫ x,f x=a
lemma hi {f:C→ℝ} (h:Integrable f) : HI f (∫ x,f x) := ⟨h,rfl⟩
lemma HI.add {f g a b} (h:HI f a) (k:HI g b) : HI (fun x=>f x+g x) (a+b) := ⟨h.1.add k.1,by rw [integral_add h.1 k.1,h.2,k.2]⟩
lemma HI.sub {f g a b} (h:HI f a) (k:HI g b) : HI (fun x=>f x-g x) (a-b) := ⟨h.1.sub k.1,by rw [integral_sub h.1 k.1,h.2,k.2]⟩
lemma HI.mul {f a} (h:HI f a) (c:ℝ) : HI (fun x=>c*f x) (c*a) := ⟨h.1.const_mul c,by rw [integral_const_mul,h.2]⟩
lemma HI.sum {ι:Type} (s:Finset ι) {f:ι→C→ℝ} {a:ι→ℝ} (h:∀ i,HI (f i) (a i)) : HI (fun x=>∑ i∈s,f i x) (∑ i∈s,a i) := …  -- left out, as it's much like another proof
lemma HI.le {f g a b} (h:HI f a) (k:HI g b) (l:∀ x,f x ≤ g x) : a ≤ b := by
  rw [←h.2,←k.2]; exact integral_mono h.1 k.1 l
lemma HI.co {f g a} (h:HI f a) (l:∀ x,f x=g x) : HI g a := funext l ▸ h
structure St (ψ:C→ℝ) : Prop extends Nice ψ where
  n : ∫ x,ψ x^2=1
variable {ψ:C→ℝ}
lemma St.one (h:St ψ) : HI (fun x=>ψ x^2) 1 := ⟨by simpa using h.1.i (continuous_const (y:=(1:ℝ))),h.n⟩
def B (ψ:C→ℝ) (i j) := ∑ k,∫ x,fderiv ℝ ψ x (ee i k)*fderiv ℝ ψ x (ee j k)
lemma St.b (h:St ψ) (i j) : HI (fun x=>∑ k,fderiv ℝ ψ x (ee i k)*fderiv ℝ ψ x (ee j k)) (B ψ i j) := HI.sum _ fun _=>hi (h.1.j _ _)
def dir (w:Fin 6→ℝ) (k:Fin 3) : C := ∑ i,w i • ee i k
@[simp] lemma dir_a (w:Fin 6→ℝ) (k:Fin 3) (i:Fin 6) : dir w k i=w i • e3 k := by simp [dir,ee,Finset.sum_apply,Pi.single_apply]
def K (ψ) (w:Fin 6→ℝ) := ∑ i,∑ j,w i*w j*B ψ i j
lemma St.kk (h:St ψ) (w) : HI (fun x=>∑ k,fderiv ℝ ψ x (dir w k)^2) (K ψ w) := by
  refine (HI.sum _ fun i=>HI.sum _ fun j=>(h.b i j).mul (w i*w j)).co fun x=>?_
  --> x : C
  --> ⊢ ∑ i, ∑ i_1, w i * w i_1 * ∑ k, (fderiv ℝ ψ x) (ee i k) * (fderiv ℝ ψ x) (ee i_1 k) = ∑ k, (fderiv ℝ ψ x) (dir w k) ^ 2
  simp only [dir,map_sum,map_smul,smul_eq_mul]
  --> ⊢ … = ∑ x_1, (∑ x_2, w x_2 * (fderiv ℝ ψ x) (ee x_2 x_1)) ^ 2
  simp only [Fin.sum_univ_six,Fin.sum_univ_three]; ring
lemma sqr (h:St ψ) (L:C→L[ℝ]Space) (w) (l:∀ k,L (dir w k)=e3 k) (G:Fin 3→Space→ℝ) (g:∀ k,ContDiff ℝ 1 (G k)) {W:C→ℝ} {a} (i:HI (fun x=>W x*ψ x^2) a)
    (b:∀ x,W x ≤ ∑ k,fderiv ℝ (G k) (L x) (e3 k)-∑ k,G k (L x)^2) : a ≤ K ψ w := by
  have s:ContDiff ℝ 1 ψ := h.s.of_le (by simp)
  have z (k) : HI (fun x=>fderiv ℝ (G k) (L x) (e3 k)*ψ x^2+2*G k (L x)*ψ x*fderiv ℝ ψ x (dir w k)) 0 := by
    refine HI.co (ibp (f:=(G k ∘ L)*(ψ*ψ)) (((g k).comp L.contDiff).mul (s.mul s)) h.k.mul_left.mul_left (dir w k)) fun x=>?_
    --> x : C  ⊢ (fderiv ℝ (G k ∘ ⇑L * (ψ * ψ)) x) (dir w k) = …
    have d := (h.1.d x).hasFDerivAt
    --> d : HasFDerivAt ψ (fderiv ℝ ψ x) x
    rw [((((g k).differentiable (by simp) _).hasFDerivAt.comp x L.hasFDerivAt).mul (d.mul d)).fderiv]
    --> ⊢ ((G k ∘ ⇑L) x • (ψ x • fderiv ℝ ψ x + ψ x • fderiv ℝ ψ x) + (ψ * ψ) x • fderiv ℝ (G k) (L x) ∘SL L) (dir w k) = …
    simp [l]; /-> ⊢ G k (L x) * (ψ x * (fderiv ℝ ψ x) (dir w k)) + G k (L x) * (ψ x * (fderiv ℝ ψ x) (dir w k)) + ψ x * ψ x * (fderiv ℝ (G k) (L x)) (e3 k) = … -/ ring
  rw [←sub_zero a]
  --> ⊢ a - 0 ≤ K ψ w
  refine (i.sub (by simpa using HI.sum Finset.univ z : HI (fun x=>∑ k,(fderiv ℝ (G k) (L x) (e3 k)*ψ x^2+2*G k (L x)*ψ x*fderiv ℝ ψ x (dir w k))) 0)).le (h.kk w) fun x=>?_
  --> x : C
  --> ⊢ W x * ψ x ^ 2 - ∑ k, ((fderiv ℝ (G k) (L x)) (e3 k) * ψ x ^ 2 + 2 * G k (L x) * ψ x * (fderiv ℝ ψ x) (dir w k)) ≤ ∑ k, (fderiv ℝ ψ x) (dir w k) ^ 2
  grw [b x]
  --> ⊢ (∑ k, (fderiv ℝ (G k) (L x)) (e3 k) - ∑ k, G k (L x) ^ 2) * ψ x ^ 2 - … ≤ ∑ k, (fderiv ℝ ψ x) (dir w k) ^ 2
  rw [←Finset.sum_sub_distrib,Finset.sum_mul,←Finset.sum_sub_distrib]
  --> ⊢ ∑ x_1, (((fderiv ℝ (G x_1) (L x)) (e3 x_1) - G x_1 (L x) ^ 2) * ψ x ^ 2 - ((fderiv ℝ (G x_1) (L x)) (e3 x_1) * ψ x ^ 2 + 2 * G x_1 (L x) * ψ x * (fderiv ℝ ψ x) (dir w x_1))) ≤ ∑ k, (fderiv ℝ ψ x) (dir w k) ^ 2
  refine Finset.sum_le_sum fun k _=>?_
  --> k : Fin 3;  x✝ : k ∈ Finset.univ
  --> ⊢ ((fderiv ℝ (G k) (L x)) (e3 k) - G k (L x) ^ 2) * ψ x ^ 2 - ((fderiv ℝ (G k) (L x)) (e3 k) * ψ x ^ 2 + 2 * G k (L x) * ψ x * (fderiv ℝ ψ x) (dir w k)) ≤ (fderiv ℝ ψ x) (dir w k) ^ 2
  nlinarith [sq_nonneg (G k (L x)*ψ x+fderiv ℝ ψ x (dir w k))]
def sg (n:ℕ) (y:Space) := √(‖y‖^2+1/((n:ℝ)+1))
lemma sg0 (n y) : 0<sg n y := by unfold sg; positivity
lemma sg2 (n y) : sg n y^2=‖y‖^2+1/((n:ℝ)+1) := Real.sq_sqrt (by positivity)
lemma sg1 (n y) : ‖y‖ ≤  sg n y := Real.le_sqrt_of_sq_le (le_add_of_nonneg_right (by positivity))
@[fun_prop] lemma sgs (n) : ContDiff ℝ 1 (sg n) := ((contDiff_norm_sq ℝ).add contDiff_const).sqrt fun x=>by positivity
lemma sgt (n) (x y a:Space) : sg n (x-y) ≤  sg n (x-a)+‖y-a‖ := by
  have t : ‖x-y‖ ≤ ‖x-a‖+‖y-a‖ := by simpa using norm_sub_le (x-a) (y-a)
  have := sg0 n (x-a)
  --> this : 0 < sg n (x - a)
  apply Real.sqrt_le_iff.2 ⟨by positivity,?_⟩
  --> ⊢ ‖x - y‖ ^ 2 + 1 / (↑n + 1) ≤ (sg n (x - a) + ‖y - a‖) ^ 2
  nlinarith [sg2 n (x-a),sg1 n (x-a),norm_nonneg (y-a),pow_le_pow_left₀ (norm_nonneg _) t 2]
def F (f:ℝ→ℝ) (n) (a:Space) (k:Fin 3) (y:Space) := f (sg n (y-a))/sg n (y-a)*(y-a) k
lemma Fs {f} (h:ContDiff ℝ 1 f) (n a k) : ContDiff ℝ 1 (F f n a k) :=
  (ContDiff.div (by fun_prop) (by fun_prop) fun y=>(sg0 n (y-a)).ne').mul (by fun_prop)
lemma Fq (f n a y) : ∑ k,F f n a k y^2 ≤ f (sg n (y-a))^2 := by
  simp only [F,mul_pow,←Finset.mul_sum,←EuclideanSpace.real_norm_sq_eq]
  --> ⊢ (f (sg n (y - a)) / sg n (y - a)) ^ 2 * ‖y - a‖ ^ 2 ≤ f (sg n (y - a)) ^ 2
  grw [sg1 n (y-a)]
  --> ⊢ (f (sg n (y - a)) / sg n (y - a)) ^ 2 * sg n (y - a) ^ 2 ≤ f (sg n (y - a)) ^ 2
  rw [←mul_pow,div_mul_cancel₀ _ (sg0 _ _).ne']
lemma Fd {f} (h:ContDiff ℝ 1 f) (p:∀ r>0,r*deriv f r ≤ f r) (n a y) : deriv f (sg n (y-a))+2*f (sg n (y-a))/sg n (y-a) ≤ ∑ k,fderiv ℝ (F f n a k) y (e3 k) := by
  have s0 := sg0 n (y-a)
  --> s0 : 0 < sg n (y - a)
  have s1 := sg1 n (y-a)
  --> s1 : ‖y - a‖ ≤ sg n (y - a)
  have d0 := (hasFDerivAt_id (𝕜:=ℝ) y).sub_const a
  --> d0 : HasFDerivAt (fun x => id x - a) (ContinuousLinearMap.id ℝ Space) y
  have d := (d0.norm_sq.add_const (1/((n:ℝ)+1))).sqrt (by positivity)
  --> d : HasFDerivAt (fun y => √(‖id y - a‖ ^ 2 + 1 / (↑n + 1))) ((1 / (2 * √(‖id y - a‖ ^ 2 + 1 / (↑n + 1)))) • 2 • (innerSL ℝ) (id y - a) ∘SL ContinuousLinearMap.id ℝ Space) y
  have d2 := ((h.differentiable (by simp) _).hasDerivAt.div (hasDerivAt_id _) s0.ne').comp_hasFDerivAt y d
  --> d2 : HasFDerivAt ((f / id) ∘ fun y => √(‖id y - a‖ ^ 2 + 1 / (↑n + 1))) (((deriv f √(‖y - a‖ ^ 2 + 1 / (↑n + 1)) * id √(‖y - a‖ ^ 2 + 1 / (↑n + 1)) - f √(‖y - a‖ ^ 2 + 1 / (↑n + 1)) * 1) / id √(‖y - a‖ ^ 2 + 1 / (↑n + 1)) ^ 2) • (1 / (2 * √(‖id y - a‖ ^ 2 + 1 / (↑n + 1)))) • 2 • (innerSL ℝ) (id y - a) ∘SL ContinuousLinearMap.id ℝ Space) y
  set s := sg n (y-a) with hs
  --> ⊢ deriv f s + 2 * f s / s ≤ ∑ k, (fderiv ℝ (F f n a k) y) (e3 k)
  have e (k) : fderiv ℝ (F f n a k) y (e3 k)=f s/s-(f s-s*deriv f s)/s^3*(y-a) k^2 := by
    have t : HasFDerivAt (F f n a k) _ y := d2.mul ((EuclideanSpace.proj k : Space→L[ℝ]ℝ).hasFDerivAt.comp y d0)
    rw [t.fderiv]
    --> ⊢ (((f / id) ∘ fun y => √(‖id y - a‖ ^ 2 + 1 / (↑n + 1))) y • EuclideanSpace.proj k ∘SL ContinuousLinearMap.id ℝ Space + (y - a).ofLp k • ((deriv f √(‖y - a‖ ^ 2 + 1 / (↑n + 1)) * id √(‖y - a‖ ^ 2 + 1 / (↑n + 1)) - f √(‖y - a‖ ^ 2 + 1 / (↑n + 1)) * 1) / id √(‖y - a‖ ^ 2 + 1 / (↑n + 1)) ^ 2) • (1 / (2 * √(‖id y - a‖ ^ 2 + 1 / (↑n + 1)))) • 2 • (innerSL ℝ) (id y - a) ∘SL ContinuousLinearMap.id ℝ Space) (e3 k) = …
    have q : √(‖y-a‖^2+((n:ℝ)+1)⁻¹)=s := by simp [hs,sg]
    simp [q,e3,EuclideanSpace.inner_single_right]
    --> ⊢ f s / s + (y.ofLp k - a.ofLp k) * ((deriv f s * s - f s) / s ^ 2 * (s⁻¹ * 2⁻¹ * (2 * (y.ofLp k - a.ofLp k)))) = f s / s - (f s - s * deriv f s) / s ^ 3 * (y.ofLp k - a.ofLp k) ^ 2
    field_simp; /-> ⊢ f s * s ^ 2 + (y.ofLp k - a.ofLp k) ^ 2 * (s * deriv f s - f s) = f s * s ^ 2 - (y.ofLp k - a.ofLp k) ^ 2 * (f s - s * deriv f s) -/ ring
  simp only [e,Finset.sum_sub_distrib,←Finset.mul_sum,←EuclideanSpace.real_norm_sq_eq]
  --> ⊢ deriv f s + 2 * f s / s ≤ ∑ x, f s / s - (f s - s * deriv f s) / s ^ 3 * ‖y - a‖ ^ 2
  have := sub_nonneg.2 (p s s0)
  --> this : 0 ≤ f s - s * deriv f s
  grw [s1]
  --> ⊢ deriv f s + 2 * f s / s ≤ ∑ x, f s / s - (f s - s * deriv f s) / s ^ 3 * s ^ 2
  apply le_of_eq; simp; field_simp; /-> ⊢ deriv f s * s + 2 * f s = f s * 3 - (f s - deriv f s * s) -/ ring
def V (ψ:C→ℝ) (g:C→Space) := ∫ x,1/‖g x‖*ψ x^2
def Vn (ψ:C→ℝ) (g:C→Space) (n) := ∫ x,1/sg n (g x)*ψ x^2
lemma St.vn (h:St ψ) (g:C→Space) (c:Continuous g) (n) : HI (fun x=>1/sg n (g x)*ψ x^2) (Vn ψ g n) :=
  hi (h.1.i (continuous_const.div ((sgs n).continuous.comp c) fun _=>(sg0 _ _).ne'))
lemma unc (h:St ψ) (L:C→L[ℝ]Space) (w) (l:∀ k,L (dir w k)=e3 k) (a) (z:ℝ) (z0:0 ≤ z) (n) : 2*z*Vn ψ (fun x=>L x-a) n-z^2*1 ≤ K ψ w := by
  refine sqr h L w l (F (fun _=>z) n a) (Fs contDiff_const n a) (W:=fun x=>2*z/sg n (L x-a)-z^2) ((((h.vn (fun x=>L x-a) (by fun_prop) n).mul (2*z)).sub (h.one.mul (z^2))).co fun x=>by ring) fun x=>?_
  --> x : C
  --> ⊢ 2 * z / sg n (L x - a) - z ^ 2 ≤ ∑ k, (fderiv ℝ (F (fun x => z) n a k) (L x)) (e3 k) - ∑ k, F (fun x => z) n a k (L x) ^ 2
  refine sub_le_sub ?_ (Fq _ _ _ _)
  --> ⊢ 2 * z / sg n (L x - a) ≤ ∑ k, (fderiv ℝ (F (fun x => z) n a k) (L x)) (e3 k)
  simpa using Fd (f:=fun _=>z) contDiff_const (by simp [z0]) n a (L x)
def Good (ψ:C→ℝ) (g:C→Space) := HI (fun x=>1/‖g x‖*ψ x^2) (V ψ g) ∧ Tendsto (Vn ψ g) atTop (𝓝 (V ψ g))
lemma good (h:St ψ) (L:C→L[ℝ]Space) (w) (l:∀ k,L (dir w k)=e3 k) (b:C) : Good ψ (fun x=>L x-L b) := by
  have z : ∀ᵐ x:C,L x-L b≠0 := by
    have t := Measure.addHaar_submodule volume (LinearMap.ker L.toLinearMap) (fun q=>by
      --> q : (↑L).ker = ⊤  ⊢ False
      have : L (dir w 0)=0 := Submodule.eq_top_iff'.1 q _
      simp [l,e3] at this)
    --> t : volume ↑(↑L).ker = 0
    rw [←measure_preimage_add_right _ (-b)] at t
    --> t : volume ((fun h => h + -b) ⁻¹' ↑(↑L).ker) = 0
    refine measure_mono_null (fun x hx=>?_) t
    --> x : C;  hx : x ∈ {x | (fun x => L x - L b ≠ 0) x}ᶜ  ⊢ x ∈ (fun h => h + -b) ⁻¹' ↑(↑L).ker
    simpa [sub_eq_add_neg] using hx
  have t : ∀ᵐ x:C,Tendsto (fun n=>1/sg n (L x-L b)*ψ x^2) atTop (𝓝 (1/‖L x-L b‖*ψ x^2)) := z.mono fun x hx=>by
    --> x : C;  hx : L x - L b ≠ 0
    --> ⊢ Tendsto (fun n => 1 / sg n (L x - L b) * ψ x ^ 2) atTop (𝓝 (1 / ‖L x - L b‖ * ψ x ^ 2))
    refine (tendsto_const_nhds.div ?_ (norm_ne_zero_iff.2 hx)).mul_const _
    --> ⊢ Tendsto (fun n => sg n (L x - L b)) atTop (𝓝 ‖L x - L b‖)
    have q := (tendsto_one_div_add_atTop_nhds_zero_nat.const_add (‖L x-L b‖^2)).sqrt
    --> q : Tendsto (fun x_1 => √(‖L x - L b‖ ^ 2 + 1 / (↑x_1 + 1))) atTop (𝓝 √(‖L x - L b‖ ^ 2 + 0))
    rw [add_zero,Real.sqrt_sq (norm_nonneg _)] at q
    --> q : Tendsto (fun x_1 => √(‖L x - L b‖ ^ 2 + 1 / (↑x_1 + 1))) atTop (𝓝 ‖L x - L b‖)
    exact q
  have v := h.vn (fun x=>L x-L b) (by fun_prop)
  --> v : ∀ (n : ℕ), HI (fun x => 1 / sg n (L x - L b) * ψ x ^ 2) (Vn ψ (fun x => L x - L b) n)
  have p (n x) : 0 ≤ 1/sg n (L x-L b)*ψ x^2 := by unfold sg; /-> ⊢ 0 ≤ 1 / √(‖L x - L b‖ ^ 2 + 1 / (↑n + 1)) * ψ x ^ 2 -/ positivity
  have i : Integrable (fun x=>1/‖L x-L b‖*ψ x^2) := by
    refine ⟨aestronglyMeasurable_of_tendsto_ae _ (fun n=>(v n).1.1) t,?_⟩
    --> ⊢ HasFiniteIntegral (fun x => 1 / ‖L x - L b‖ * ψ x ^ 2) volume
    unfold HasFiniteIntegral
    --> ⊢ ∫⁻ (a : C), ‖(fun x => 1 / ‖L x - L b‖ * ψ x ^ 2) a‖ₑ < ⊤
    rw [←lintegral_congr_ae (t.mono fun x hx=>hx.enorm.liminf_eq)]
    --> ⊢ ∫⁻ (a : C), liminf (fun x => ‖1 / sg x (L a - L b) * ψ a ^ 2‖ₑ) atTop < ⊤
    refine (lintegral_liminf_le' fun n=>(v n).1.1.enorm).trans_lt (lt_of_le_of_lt (b:=ENNReal.ofReal ((K ψ w+1)/2)) ?_ ENNReal.ofReal_lt_top)
    --> ⊢ liminf (fun i => ∫⁻ (a : C), ‖1 / sg i (L a - L b) * ψ a ^ 2‖ₑ) atTop ≤ ENNReal.ofReal ((K ψ w + 1) / 2)
    refine liminf_le_of_frequently_le' (Frequently.of_forall fun n=>?_)
    --> n : ℕ  ⊢ ∫⁻ (a : C), ‖1 / sg n (L a - L b) * ψ a ^ 2‖ₑ ≤ ENNReal.ofReal ((K ψ w + 1) / 2)
    rw [←ofReal_integral_norm_eq_lintegral_enorm (v n).1]
    --> ⊢ ENNReal.ofReal (∫ (x : C), ‖1 / sg n (L x - L b) * ψ x ^ 2‖) ≤ ENNReal.ofReal ((K ψ w + 1) / 2)
    apply ENNReal.ofReal_le_ofReal
    --> ⊢ ∫ (x : C), ‖1 / sg n (L x - L b) * ψ x ^ 2‖ ≤ (K ψ w + 1) / 2
    simp only [Real.norm_of_nonneg (p _ _)]
    --> ⊢ ∫ (x : C), 1 / sg n (L x - L b) * ψ x ^ 2 ≤ (K ψ w + 1) / 2
    linarith [(v n).2,unc h L w l (L b) 1 zero_le_one n]
  refine ⟨hi i,tendsto_integral_of_dominated_convergence _ (fun n=>(v n).1.1) i (fun n=>z.mono fun x hx=>?_) t⟩
  --> n : ℕ;  x : C;  hx : L x - L b ≠ 0
  --> ⊢ ‖1 / sg n ((fun x => L x - L b) x) * ψ x ^ 2‖ ≤ 1 / ‖L x - L b‖ * ψ x ^ 2
  rw [Real.norm_of_nonneg (p _ _)]
  --> ⊢ 1 / sg n (L x - L b) * ψ x ^ 2 ≤ 1 / ‖L x - L b‖ * ψ x ^ 2
  exact mul_le_mul_of_nonneg_right (one_div_le_one_div_of_le (norm_pos_iff.2 hx) (sg1 _ _)) (sq_nonneg _)
abbrev pr (i:Fin 6) : C→L[ℝ]Space := ContinuousLinearMap.proj i
lemma St.g1 (h:St ψ) (i a) : Good ψ (fun x=>x i-a) := good h (pr i) 1 (by simp) (fun _=>a)
lemma St.g2 (h:St ψ) (i j) (n:j≠i) : Good ψ (fun x=>x i-x j) := by
  simpa using good h (pr i-pr j) (Pi.single i 1) (by simp [n]) 0
lemma St.h2 (h:St ψ) (i j) : HI (fun x=>1/‖x i-x j‖*ψ x^2) (V ψ fun x=>x i-x j) := by
  by_cases n:j=i
  --> n : j = i
  · simp [n,HI,V]
  --> n : ¬j = i
  · exact (h.g2 i j n).1
def nu (b:Bool) : Space := if b then !₂[0,0,4] else !₂[0,0,-4]
lemma nz (a b:ℝ) : ‖(!₂[0,0,a]:Space)-!₂[0,0,b]‖=|a-b| := by
  simp [EuclideanSpace.norm_eq,Fin.sum_univ_three,Real.sqrt_sq_eq_abs]
lemma nud (a b) : ‖nu a-nu b‖=if a=b then 0 else 8 := by
  cases a <;> cases b <;> norm_num [nu,nz]
def pot (v:(C→Space)→ℝ) := ∑ i:Fin 6,(∑ j∈Finset.Iio i,v (fun x=>x i-x j)-4*(v (fun x=>x i-nu false)+v (fun x=>x i-nu true)))
lemma sI (i:Fin 6) (f:Fin 6→ℝ) : ∑ j∈Finset.Iio i,f j=∑ j,if j < i then f j else 0 := by
  rw [←Finset.sum_filter]; congr 1; ext; simp
abbrev Mo := molecule 6 3 nuclei
def en (ψ) := 1/2*∑ i,B ψ i i+pot (V ψ)
def den (ψ:C→ℝ) (x) := kinetic Mo.mass ψ x+Mo.potential x*ψ x^2
lemma St.e (h:St ψ) : HI (den ψ) (en ψ+nuclearRepulsion nuclei*1) := by
  refine ((((HI.sum _ fun i=>h.b i i).mul (1/2)).add (HI.sum _ fun i=>(HI.sum (Finset.Iio i) (h.h2 i)).sub (((h.g1 i (nu false)).1.add (h.g1 i (nu true)).1).mul 4))).add (h.one.mul _)).co fun x=>?_
  --> x : C
  --> ⊢ 1 / 2 * ∑ i, ∑ k, (fderiv ℝ ψ x) (ee i k) * (fderiv ℝ ψ x) (ee i k) + ∑ i, (∑ i_1 < i, 1 / ‖x i - x i_1‖ * ψ x ^ 2 - 4 * (1 / ‖(fun x => x i - nu false) x‖ * ψ x ^ 2 + 1 / ‖(fun x => x i - nu true) x‖ * ψ x ^ 2)) + nuclearRepulsion nuclei * ψ x ^ 2 = den ψ x
  simp only [den,kinetic,molecule,coulomb,sI]
  generalize nuclearRepulsion nuclei=r
  --> r : ℝ
  --> ⊢ … + ∑ x_1, ((∑ j, if j < x_1 then 1 / ‖x x_1 - x j‖ * ψ x ^ 2 else 0) - 4 * (1 / ‖x x_1 - nu false‖ * ψ x ^ 2 + 1 / ‖x x_1 - nu true‖ * ψ x ^ 2)) + r * ψ x ^ 2 = ∑ x_1, ∑ x_2, (fderiv ℝ ψ x) (Pi.single x_1 (EuclideanSpace.single x_2 1)) ^ 2 / (2 * 1) + (∑ x_1, ((∑ j, if j < x_1 then 1 / ‖x x_1 - x j‖ else 0) - (List.map (fun n => n.1 / ‖x x_1 - n.2‖) nuclei).sum) + r) * ψ x ^ 2
  simp [nuclei,nu,Fin.sum_univ_six,Fin.sum_univ_three,ee,e3]; ring
lemma St.a (h:St ψ) : momentumCorrelation ψ=∑ i,∑ j∈Finset.Iio i,B ψ i j := (HI.sum _ fun i=>HI.sum _ (h.b i)).2
def al (n:ℕ) : ℝ := ([0, 0, 35777/10000, 5099/2000, 209761/100000, 18303/10000, 41231/25000]:List ℝ).getD n 0
def be (n:ℕ) : ℝ := ([0, 0, 16/5, 13/8, 11/10, 67/80, 17/25]:List ℝ).getD n 0
lemma ab (n) : 0 ≤ be n ∧ al n ≤ be n*(5/2) ∧ al n^2 ≤ 4*be n := by
  rcases n with _|_|_|_|_|_|_|n <;> simp [al,be] <;> norm_num
lemma cap {a b r s v:ℝ} (r0:0 ≤ r) (s0:0 ≤  s) (v0:0 ≤ v) (b0:0 ≤ b) (h:a ≤ b*(5/2)) (g:a-b*(r+s) ≤ v) : a-b*(min r (5/2)+min s (5/2)) ≤ v := by
  simp only [min_def]; /-> ⊢ a - b * ((if r ≤ 5 / 2 then r else 5 / 2) + if s ≤ 5 / 2 then s else 5 / 2) ≤ v -/ split_ifs <;> nlinarith
def tb (s:Fin 6→Bool) (r:Fin 6→ℝ) (i j:Fin 6) := if s j=s i then al (∑ l,if s l=s i then 1 else 0)-be (∑ l,if s l=s i then 1 else 0)*(r i+r j) else 1/8-1/(8*(5/2))*(r i+r j)
lemma comb (s r) (h:∀ i,0 ≤ r i) : 8211/500-17/5*∑ i,r i ≤ ∑ i,∑ j∈Finset.Iio i,tb s r i j := by
  simp only [sI,Fin.sum_univ_six,Fin.reduceLT,if_true,if_false,lt_self_iff_false]
  --> ⊢ 8211 / 500 - 17 / 5 * (r 0 + r 1 + r 2 + r 3 + r 4 + r 5) ≤ 0 + 0 + 0 + 0 + 0 + 0 + (tb s r 1 0 + 0 + 0 + 0 + 0 + 0) + (tb s r 2 0 + tb s r 2 1 + 0 + 0 + 0 + 0) + (tb s r 3 0 + tb s r 3 1 + tb s r 3 2 + 0 + 0 + 0) + (tb s r 4 0 + tb s r 4 1 + tb s r 4 2 + tb s r 4 3 + 0 + 0) + (tb s r 5 0 + tb s r 5 1 + tb s r 5 2 + tb s r 5 3 + tb s r 5 4 + 0)
  simp only [tb,Fin.sum_univ_six]
  cases s 0 <;> cases s 1 <;> cases s 2 <;> cases s 3 <;> cases s 4 <;> cases s 5 <;> norm_num [al,be] <;> linarith [h 0,h 1,h 2,h 3,h 4,h 5]
def rho (n y) := min (min (sg n (y-nu false)) (sg n (y-nu true))) (5/2)
lemma rep (n) (x:C) : 8211/500-17/5*∑ i,rho n (x i) ≤ ∑ i,∑ j∈Finset.Iio i,1/sg n (x i-x j) := by
  have (i:Fin 6) : ∃ b,rho n (x i)=min (sg n (x i-nu b)) (5/2) := by
    rcases min_choice (sg n (x i-nu false)) (sg n (x i-nu true)) with h|h <;> exact ⟨_,by rw [rho,h]⟩
  choose s hs using this
  --> s : Fin 6 → Bool;  hs : ∀ (i : Fin 6), rho n (x i) = min (sg n (x i - nu (s i))) (5 / 2)
  refine (comb s _ fun i=>by unfold rho sg; positivity).trans (Finset.sum_le_sum fun i _=>Finset.sum_le_sum fun j _=>?_)
  --> i : Fin 6;  x✝¹ : i ∈ Finset.univ;  j : Fin 6;  x✝ : j ∈ Finset.Iio i
  --> ⊢ tb s (fun i => rho n (x i)) i j ≤ 1 / sg n (x i - x j)
  have t := sgt n (x i) (x j) (nu (s i))
  --> t : sg n (x i - x j) ≤ sg n (x i - nu (s i)) + ‖x j - nu (s i)‖
  grw [norm_sub_le_norm_sub_add_norm_sub (x j) (nu (s j)) (nu (s i)),nud,sg1 n (x j-nu (s j))] at t
  --> t : sg n (x i - x j) ≤ sg n (x i - nu (s i)) + (sg n (x j - nu (s j)) + if s j = s i then 0 else 8)
  simp only [tb,hs]
  --> ⊢ (if s j = s i then al (∑ l, if s l = s i then 1 else 0) - be (∑ l, if s l = s i then 1 else 0) * (min (sg n (x i - nu (s i))) (5 / 2) + min (sg n (x j - nu (s j))) (5 / 2)) else 1 / 8 - 1 / (8 * (5 / 2)) * (min (sg n (x i - nu (s i))) (5 / 2) + min (sg n (x j - nu (s j))) (5 / 2))) ≤ 1 / sg n (x i - x j)
  generalize (∑ l,if s l=s i then 1 else 0:ℕ)=m
  --> m : ℕ  ⊢ (if s j = s i then al m - be m * … else …) ≤ 1 / sg n (x i - x j)
  obtain ⟨a,b,c⟩ := ab m
  --> a : 0 ≤ be m;  b : al m ≤ be m * (5 / 2);  c : al m ^ 2 ≤ 4 * be m
  have p := sg0 n (x i-nu (s i))
  --> p : 0 < sg n (x i - nu (s i))
  have q := sg0 n (x j-nu (s j))
  --> q : 0 < sg n (x j - nu (s j))
  have d0 := sg0 n (x i-x j)
  --> d0 : 0 < sg n (x i - x j)
  generalize sg n (x i-x j)=d at *
  --> d : ℝ;  t : d ≤ sg n (x i - nu (s i)) + (sg n (x j - nu (s j)) + if s j = s i then 0 else 8)
  --> d0 : 0 < d
  --> ⊢ (if s j = s i then al m - be m * (min (sg n (x i - nu (s i))) (5 / 2) + min (sg n (x j - nu (s j))) (5 / 2)) else 1 / 8 - 1 / (8 * (5 / 2)) * (min (sg n (x i - nu (s i))) (5 / 2) + min (sg n (x j - nu (s j))) (5 / 2))) ≤ 1 / d
  split_ifs at t ⊢
  --> h✝ : s j = s i;  t : d ≤ sg n (x i - nu (s i)) + (sg n (x j - nu (s j)) + 0)
  --> ⊢ al m - be m * (min (sg n (x i - nu (s i))) (5 / 2) + min (sg n (x j - nu (s j))) (5 / 2)) ≤ 1 / d
  · refine cap p.le q.le (by positivity) a b ?_
    --> ⊢ al m - be m * (sg n (x i - nu (s i)) + sg n (x j - nu (s j))) ≤ 1 / d
    rw [add_zero] at t
    --> t : d ≤ sg n (x i - nu (s i)) + sg n (x j - nu (s j))
    grw [←t]
    --> ⊢ al m - be m * d ≤ 1 / d
    rw [le_div_iff₀ d0]
    --> ⊢ (al m - be m * d) * d ≤ 1
    nlinarith [sq_nonneg (al m*d-2),mul_le_mul_of_nonneg_right c (sq_nonneg d)]
  --> h✝ : ¬s j = s i;  t : d ≤ sg n (x i - nu (s i)) + (sg n (x j - nu (s j)) + 8)
  --> ⊢ 1 / 8 - 1 / (8 * (5 / 2)) * (min (sg n (x i - nu (s i))) (5 / 2) + min (sg n (x j - nu (s j))) (5 / 2)) ≤ 1 / d
  · refine cap p.le q.le (by positivity) (by norm_num) (by norm_num) ?_
    --> ⊢ 1 / 8 - 1 / (8 * (5 / 2)) * (sg n (x i - nu (s i)) + sg n (x j - nu (s j))) ≤ 1 / d
    have : 1/4-d/64 ≤ 1/d := by rw [le_div_iff₀ d0]; /-> ⊢ (1 / 4 - d / 64) * d ≤ 1 -/ nlinarith [sq_nonneg (d-8)]
    linarith
def Fld (m e:ℝ) := ∃ f:ℝ→ℝ,ContDiff ℝ 1 f ∧ (∀ r>0,r*deriv f r ≤ f r) ∧ (∀ r≥4,f r=0 ∧ deriv f r=0) ∧ ∀ r>0,r ≤ 4→m*(4/r+4/(8-r)+17/5*min r (5/2)-e) ≤ deriv f r+2*f r/r-f r^2
lemma cutd (x:ℝ) : HasDerivAt (fun x:ℝ=>max x 0^2) (2*max x 0) x := …  -- left out, as it's much like another proof
def f0 (p) := mu [16,-8,1] p
def f1 (p) := ad (mu [-8,2] p) (f0 (de p))
def res (p) (m e:ℚ) (l) := ad (mu [8,-1] (ad (sc 2 (f0 p)) (0::ad (ad (f1 p) (sc (-1) (mu (f0 p) (f0 p)))) (ad [m*e] (sc (-m*(17/5)) l))))) [-32*m]
lemma fld (p) (m e:ℚ) (h:ck (ad (f0 p) (0::sc (-1) (f1 p))) 20 0 4=true ∧ ck (res p m e [0,1]) 20 0 (5/2)=true ∧ ck (res p m e [5/2]) 20 (5/2) 4=true) : Fld m e := by
  let f := fun r:ℝ=>max (4-r) 0^2*ev p r
  have d (r) : HasDerivAt f (-2*max (4-r) 0*ev p r+max (4-r) 0^2*ev (de p) r) r :=
    (((cutd _).comp r ((hasDerivAt_id r).const_sub 4)).mul (ev_d p r)).congr_deriv (by simp)
  have z (r:ℝ) (h:r≥4) : f r=0 ∧ deriv f r=0 := by rw [(d r).deriv]; /-> ⊢ f r = 0 ∧ -2 * max (4 - r) 0 * ev p r + max (4 - r) 0 ^ 2 * ev (de p) r = 0 -/ simp [f,max_eq_right (sub_nonpos.2 h)]
  have w (r:ℝ) (h:r ≤ 4) : f r=ev (f0 p) r ∧ deriv f r=ev (f1 p) r := by
    rw [(d r).deriv]; simp only [f,max_eq_left (sub_nonneg.2 h),f0,f1,ev_ad,ev_mu,ev]; push_cast; /-> ⊢ (4 - r) ^ 2 * ev p r = (16 + r * (-8 + r * (1 + r * 0))) * ev p r ∧ -2 * (4 - r) * ev p r + (4 - r) ^ 2 * ev (de p) r = (-8 + r * (2 + r * 0)) * ev p r + (16 + r * (-8 + r * (1 + r * 0))) * ev (de p) r -/ constructor <;> ring
  refine ⟨f,contDiff_one_iff_deriv.2 ⟨fun r=>(d r).differentiableAt,by rw [funext fun r=>(d r).deriv]; fun_prop⟩,fun r r0=>?_,z,fun r r0 l=>?_⟩
  --> r : ℝ;  r0 : r > 0  ⊢ r * deriv f r ≤ f r
  · rcases le_total r 4 with l|l
    --> l : r ≤ 4
    · have := ev_ck h.1 r (by simpa using r0.le) (by simpa)
      --> this : 0 ≤ ev (ad (f0 p) (0 :: sc (-1) (f1 p))) r
      simpa [ev,w r l] using this
    --> l : 4 ≤ r
    · simp [z r l]
  --> r : ℝ;  r0 : r > 0;  l : r ≤ 4
  --> ⊢ ↑m * (4 / r + 4 / (8 - r) + 17 / 5 * min r (5 / 2) - ↑e) ≤ deriv f r + 2 * f r / r - f r ^ 2
  · obtain ⟨q,a,b⟩ : ∃ q,min r (5/2)=ev q r ∧ 0 ≤ ev (res p m e q) r := by
      rcases le_total r (5/2) with t|t
      --> t : r ≤ 5 / 2
      · exact ⟨_,by simp [ev,t],ev_ck h.2.1 r (by simpa using r0.le) (by simpa using t)⟩
      --> t : 5 / 2 ≤ r
      · exact ⟨_,by simp [ev,t],ev_ck h.2.2 r (by simpa using t) (by simpa)⟩
    have r8 : 0<8-r := by linarith
    rw [a,(w r l).1,(w r l).2,←sub_nonneg]
    --> ⊢ 0 ≤ ev (f1 p) r + 2 * ev (f0 p) r / r - ev (f0 p) r ^ 2 - ↑m * (4 / r + 4 / (8 - r) + 17 / 5 * ev q r - ↑e)
    refine (div_nonneg b (mul_pos r0 r8).le).trans_eq ?_
    --> ⊢ ev (res p m e q) r / (r * (8 - r)) = …
    simp only [res,ev_ad,ev_mu,ev_sc,ev]; push_cast; field_simp; /-> ⊢ (8 + r * (-1 + r * 0)) * (2 * ev (f0 p) r * 5 + (0 * 5 + r * ((ev (f1 p) r + -ev (f0 p) r ^ 2) * 5 + ((↑m * ↑e + r * 0) * 5 + -(↑m * 17 * ev q r))))) + 5 * (-(↑m * 32) + r * 0) = 5 * (8 - r) * (r * ev (f1 p) r + 2 * ev (f0 p) r - r * ev (f0 p) r ^ 2) - ↑m * (5 * 4 * (8 - r + r) + r * 17 * ev q r * (8 - r) - r * ↑e * 5 * (8 - r)) -/ ring
def W1 (e:ℝ) (n y) := 4/sg n (y-nu false)+4/sg n (y-nu true)+17/5*rho n y-e
lemma Wc (e n i) : Continuous fun x:C=>W1 e n (x i) := by
  have := (sgs n).continuous
  --> this : Continuous (sg n)
  unfold W1 rho; /-> ⊢ Continuous fun x => 4 / sg n (x i - nu false) + 4 / sg n (x i - nu true) + 17 / 5 * min (min (sg n (x i - nu false)) (sg n (x i - nu true))) (5 / 2) - e -/ fun_prop (disch:=exact fun _=>(sg0 _ _).ne')
lemma oneb (h:St ψ) {m e} (H:Fld m e) (m0:0< m) (e0:2+17/5*(5/2) ≤ e) (n i w) (l:w i=1) : m*(∫ x,W1 e n (x i)*ψ x^2) ≤ K ψ w := by
  obtain ⟨f,s,p,z,b⟩ := H
  --> f : ℝ → ℝ;  s : ContDiff ℝ 1 f;  p : ∀ r > 0, r * deriv f r ≤ f r
  --> z : ∀ r ≥ 4, f r = 0 ∧ deriv f r = 0
  --> b : ∀ r > 0, r ≤ 4 → m * (4 / r + 4 / (8 - r) + 17 / 5 * min r (5 / 2) - e) ≤ deriv f r + 2 * f r / r - f r ^ 2
  refine sqr h (pr i) w (by simp [l]) (fun k=>F f n (nu false) k+F f n (nu true) k) (fun k=>(Fs s _ _ _).add (Fs s _ _ _)) (W:=fun x=>m*W1 e n (pr i x)) (((hi (h.1.i (Wc e n i))).mul m).co fun x=>(mul_assoc _ _ _).symm) fun x=>?_
  --> x : C
  --> ⊢ m * W1 e n ((pr i) x) ≤ ∑ k, (fderiv ℝ (F f n (nu false) k + F f n (nu true) k) ((pr i) x)) (e3 k) - ∑ k, (F f n (nu false) k + F f n (nu true) k) ((pr i) x) ^ 2
  generalize pr i x=y
  --> y : Space  ⊢ m * W1 e n y ≤ ∑ k, (fderiv ℝ … y) (e3 k) - ∑ k, … y ^ 2
  have t : 8 ≤  sg n (y-nu false)+sg n (y-nu true) := by
    have := norm_sub_le (y-nu false) (y-nu true)
    --> this : ‖y - nu false - (y - nu true)‖ ≤ ‖y - nu false‖ + ‖y - nu true‖
    simp [nud] at this
    --> this : 8 ≤ ‖y - nu false‖ + ‖y - nu true‖
    linarith [sg1 n (y-nu false),sg1 n (y-nu true)]
  have o : 4 ≤  sg n (y-nu false) ∨ 4 ≤  sg n (y-nu true) := by by_contra! q; /-> q : sg n (y - nu false) < 4 ∧ sg n (y - nu true) < 4  ⊢ False -/ linarith [q.1,q.2]
  have q (k) : (F f n (nu false) k y+F f n (nu true) k y)^2=F f n (nu false) k y^2+F f n (nu true) k y^2 := by
    rcases o with o|o <;> simp [F,z _ o]
  have d (a k) := (Fs s n a k).differentiable (by simp) y
  --> d : ∀ (a : Space) (k : Fin 3), DifferentiableAt ℝ (F f n a k) y
  simp only [fderiv_add (d _ _) (d _ _),Pi.add_apply,ContinuousLinearMap.add_apply,q,Finset.sum_add_distrib]
  --> ⊢ m * W1 e n y ≤ ∑ x, (fderiv ℝ (F f n (nu false) x) y) (e3 x) + ∑ x, (fderiv ℝ (F f n (nu true) x) y) (e3 x) - (∑ x, F f n (nu false) x y ^ 2 + ∑ x, F f n (nu true) x y ^ 2)
  have key (r u:ℝ) (r0:0<r) (u4:4 ≤ u) (t:8 ≤ r+u) : m*(4/r+4/u+17/5*min (min r u) (5/2)-e) ≤ deriv f r+2*f r/r-f r^2+(deriv f u+2*f u/u-f u^2) := by
    rw [show deriv f u+2*f u/u-f u^2=0 by simp [z u u4],add_zero]
    --> ⊢ m * (4 / r + 4 / u + 17 / 5 * min (min r u) (5 / 2) - e) ≤ deriv f r + 2 * f r / r - f r ^ 2
    rcases le_total r 4 with l|l
    --> l : r ≤ 4
    · refine le_trans ?_ (b r r0 l)
      --> ⊢ … ≤ m * (4 / r + 4 / (8 - r) + 17 / 5 * min r (5 / 2) - e)
      rw [min_eq_left (l.trans u4)]
      --> ⊢ m * (4 / r + 4 / u + 17 / 5 * min r (5 / 2) - e) ≤ m * (4 / r + 4 / (8 - r) + 17 / 5 * min r (5 / 2) - e)
      gcongr <;> linarith
    --> l : 4 ≤ r
    · rw [show deriv f r+2*f r/r-f r^2=0 by simp [z r l]]
      --> ⊢ m * (4 / r + 4 / u + 17 / 5 * min (min r u) (5 / 2) - e) ≤ 0
      apply mul_nonpos_of_nonneg_of_nonpos m0.le
      --> ⊢ 4 / r + 4 / u + 17 / 5 * min (min r u) (5 / 2) - e ≤ 0
      linarith [min_le_right (min r u) (5/2),(div_le_one r0).2 l,(div_le_one (by linarith)).2 u4]
  have a1 := Fd s p n (nu false) y
  --> a1 : deriv f (sg n (y - nu false)) + 2 * f (sg n (y - nu false)) / sg n (y - nu false) ≤ ∑ k, (fderiv ℝ (F f n (nu false) k) y) (e3 k)
  have a2 := Fd s p n (nu true) y
  --> a2 : deriv f (sg n (y - nu true)) + 2 * f (sg n (y - nu true)) / sg n (y - nu true) ≤ ∑ k, (fderiv ℝ (F f n (nu true) k) y) (e3 k)
  have a3 := Fq f n (nu false) y
  --> a3 : ∑ k, F f n (nu false) k y ^ 2 ≤ f (sg n (y - nu false)) ^ 2
  have a4 := Fq f n (nu true) y
  --> a4 : ∑ k, F f n (nu true) k y ^ 2 ≤ f (sg n (y - nu true)) ^ 2
  unfold W1 rho
  --> ⊢ m * (4 / sg n (y - nu false) + 4 / sg n (y - nu true) + 17 / 5 * min (min (sg n (y - nu false)) (sg n (y - nu true))) (5 / 2) - e) ≤ …
  rcases o with o|o
  --> o : 4 ≤ sg n (y - nu false)
  · rw [min_comm (sg _ _)]; /-> ⊢ m * (… + 17 / 5 * min (min (sg n (y - nu true)) (sg n (y - nu false))) (5 / 2) - e) ≤ … -/ linarith [key _ _ (sg0 n (y-nu true)) o (by linarith)]
  --> o : 4 ≤ sg n (y - nu true)
  · linarith [key _ _ (sg0 _ _) o t]
lemma low (h:St ψ) (b:ℝ) {m e} (H:Fld m e) (hm:m=2+10*b^2) (e0:2+17/5*(5/2) ≤ e) : m*(8211/500-6*e) ≤ m*en ψ+(4*b+8*b^2)*momentumCorrelation ψ := by
  have m0 : 0< m := by rw [hm]; /-> ⊢ 0 < 2 + 10 * b ^ 2 -/ positivity
  have t : Tendsto (fun n=>pot (fun g=>Vn ψ g n)) atTop (𝓝 (pot (V ψ))) :=
    tendsto_finset_sum _ fun i _=>(tendsto_finset_sum _ fun j l=>(h.g2 i j (Finset.mem_Iio.1 l).ne).2).sub (((h.g1 _ _).2.add (h.g1 _ _).2).const_mul 4)
  have u : m*(8211/500-6*e)-∑ i,K ψ (fun j=>if j=i then 1 else b) ≤ m*pot (V ψ) := ge_of_tendsto' (t.const_mul m) fun n=>by
    --> n : ℕ
    --> ⊢ (m * (8211 / 500 - 6 * e) - ∑ i, K ψ fun j => if j = i then 1 else b) ≤ m * pot fun g => Vn ψ g n
    have a := Finset.sum_le_sum (s:=Finset.univ) fun i _=>oneb h H m0 e0 n i (fun j=>if j=i then 1 else b) (by simp)
    --> a : ∑ i, m * ∫ (x : C), W1 e n (x i) * ψ x ^ 2 ≤ ∑ i, K ψ fun j => if j = i then 1 else b
    rw [←Finset.mul_sum] at a
    --> a : m * ∑ i, ∫ (x : C), W1 e n (x i) * ψ x ^ 2 ≤ ∑ i, K ψ fun j => if j = i then 1 else b
    have p : HI _ (pot fun g=>Vn ψ g n) := HI.sum Finset.univ fun i=>(HI.sum (Finset.Iio i) fun j=>h.vn (fun x=>x i-x j) (by fun_prop) n).sub (((h.vn (fun x=>x i-nu false) (by fun_prop) n).add (h.vn (fun x=>x i-nu true) (by fun_prop) n)).mul 4)
    --> p : HI (fun x => ∑ i, (∑ i_1 < i, 1 / sg n (x i - x i_1) * ψ x ^ 2 - 4 * (1 / sg n (x i - nu false) * ψ x ^ 2 + 1 / sg n (x i - nu true) * ψ x ^ 2))) (pot fun g => Vn ψ g n)
    have c := (h.one.mul (8211/500-6*e)).le (p.add (HI.sum Finset.univ fun i=>hi (h.1.i (Wc e n i)))) fun x=>by
      --> x : C
      --> ⊢ (8211 / 500 - 6 * e) * ψ x ^ 2 ≤ ∑ i, (∑ i_1 < i, 1 / sg n (x i - x i_1) * ψ x ^ 2 - 4 * (1 / sg n (x i - nu false) * ψ x ^ 2 + 1 / sg n (x i - nu true) * ψ x ^ 2)) + ∑ i, W1 e n (x i) * ψ x ^ 2
      have := mul_le_mul_of_nonneg_right (rep n x) (sq_nonneg (ψ x))
      --> this : (8211 / 500 - 17 / 5 * ∑ i, rho n (x i)) * ψ x ^ 2 ≤ (∑ i, ∑ j < i, 1 / sg n (x i - x j)) * ψ x ^ 2
      simp only [←Finset.sum_mul]
      --> ⊢ (8211 / 500 - 6 * e) * ψ x ^ 2 ≤ ∑ x_1, ((∑ i < x_1, 1 / sg n (x x_1 - x i)) * ψ x ^ 2 - 4 * (1 / sg n (x x_1 - nu false) * ψ x ^ 2 + 1 / sg n (x x_1 - nu true) * ψ x ^ 2)) + (∑ i, W1 e n (x i)) * ψ x ^ 2
      simp only [Fin.sum_univ_six,W1] at this ⊢
      --> this : (8211 / 500 - 17 / 5 * (rho n (x 0) + rho n (x 1) + rho n (x 2) + rho n (x 3) + rho n (x 4) + rho n (x 5))) * ψ x ^ 2 ≤ (∑ j < 0, 1 / sg n (x 0 - x j) + ∑ j < 1, 1 / sg n (x 1 - x j) + ∑ j < 2, 1 / sg n (x 2 - x j) + ∑ j < 3, 1 / sg n (x 3 - x j) + ∑ j < 4, 1 / sg n (x 4 - x j) + ∑ j < 5, 1 / sg n (x 5 - x j)) * ψ x ^ 2
      --> ⊢ (long)
      linear_combination this
    --> c : (8211 / 500 - 6 * e) * 1 ≤ (pot fun g => Vn ψ g n) + ∑ i, ∫ (x : C), W1 e n (x i) * ψ x ^ 2
    linarith [mul_le_mul_of_nonneg_left c m0.le]
  have sy (i j) : B ψ i j=B ψ j i := by simp only [B,mul_comm]
  have sy' (i j) (_:i<j) := sy i j
  --> sy' : ∀ (i j : Fin 6), i < j → B ψ i j = B ψ j i
  rw [h.a,en]
  --> ⊢ m * (8211 / 500 - 6 * e) ≤ m * (1 / 2 * ∑ i, B ψ i i + pot (V ψ)) + (4 * b + 8 * b ^ 2) * ∑ i, ∑ j < i, B ψ i j
  simp only [K,sI,Fin.sum_univ_six] at u ⊢
  simp only [sy 0 1,sy 0 2,sy 1 2,sy 0 3,sy 1 3,sy 2 3,sy 0 4,sy 1 4,sy 2 4,sy 3 4,sy 0 5,sy 1 5,sy 2 5,sy 3 5,sy 4 5] at u
  try simp only [Fin.reduceEq,Fin.reduceLT,if_true,if_false,lt_self_iff_false] at u ⊢
  --> ⊢ m * (8211 / 500 - 6 * e) ≤ m * (1 / 2 * (B ψ 0 0 + B ψ 1 1 + B ψ 2 2 + B ψ 3 3 + B ψ 4 4 + B ψ 5 5) + pot (V ψ)) + (4 * b + 8 * b ^ 2) * (0 + 0 + 0 + 0 + 0 + 0 + (B ψ 1 0 + 0 + 0 + 0 + 0 + 0) + (B ψ 2 0 + B ψ 2 1 + 0 + 0 + 0 + 0) + (B ψ 3 0 + B ψ 3 1 + B ψ 3 2 + 0 + 0 + 0) + (B ψ 4 0 + B ψ 4 1 + B ψ 4 2 + B ψ 4 3 + 0 + 0) + (B ψ 5 0 + B ψ 5 1 + B ψ 5 2 + B ψ 5 3 + B ψ 5 4 + 0))
  subst hm; /-> H : Fld (2 + 10 * b ^ 2) e;  m0 : 0 < 2 + 10 * b ^ 2  ⊢ (2 + 10 * b ^ 2) * (8211 / 500 - 6 * e) ≤ (2 + 10 * b ^ 2) * … + … -/ linarith

structure Orb (u:Space→ℝ) (c:Space) (R t a:ℝ) : Prop where
  ni : Nice u
  su : ∀ y,u y≠0→‖y-c‖ ≤ R
  n : ∫ y,u y^2=1
  t : ∑ k,∫ y,fderiv ℝ u y (e3 k)^2 ≤ t
  a : a ≤ ∫ y,1/‖y-c‖*u y^2
lemma radial : ∃ κ>(0:ℝ),∀ (c:Space) (R:ℝ) (f:ℝ→ℝ),0 ≤ R→(∀ r>R,f r=0)→∫ y,f ‖y-c‖=κ*∫ r in (0:ℝ)..R,r^2*f r := by
  refine ⟨3*volume.real (Metric.ball (0:Space) 1),mul_pos (by norm_num) (ENNReal.toReal_pos (Metric.measure_ball_pos _ _ one_pos).ne' measure_ball_lt_top.ne),fun c R f h z=>?_⟩
  --> c : Space;  R : ℝ;  f : ℝ → ℝ;  h : 0 ≤ R;  z : ∀ r > R, f r = 0
  --> ⊢ ∫ (y : Space), f ‖y - c‖ = 3 * volume.real (Metric.ball 0 1) * ∫ (r : ℝ) in 0..R, r ^ 2 * f r
  rw [integral_sub_right_eq_self (fun y:Space=>f ‖y‖),integral_fun_norm_addHaar,intervalIntegral.integral_of_le h,
    setIntegral_eq_of_subset_of_forall_diff_eq_zero (s:=Set.Ioc 0 R) measurableSet_Ioi Set.Ioc_subset_Ioi_self (fun r h=>by simp [z r (not_le.1 fun l=>h.2 ⟨h.1,l⟩)])]
  --> ⊢ Module.finrank ℝ Space • volume.real (Metric.ball 0 1) • ∫ (x : ℝ) in Set.Ioc 0 R, x ^ (Module.finrank ℝ Space - 1) • f x ∂volume = 3 * volume.real (Metric.ball 0 1) * ∫ (x : ℝ) in Set.Ioc 0 R, x ^ 2 * f x ∂volume
  simp only [finrank_euclideanSpace_fin,smul_eq_mul,nsmul_eq_mul,mul_assoc]; /-> ⊢ ↑3 * (volume.real (Metric.ball 0 1) * ∫ (x : ℝ) in Set.Ioc 0 R, x ^ (3 - 1) * f x ∂volume) = 3 * (volume.real (Metric.ball 0 1) * …) -/ rfl
local notation "χ" => Real.smoothTransition
lemma ch0 {x:ℝ} (h:x<0) : deriv χ x=0 := ((hasDerivAt_const x (0:ℝ)).congr_of_eventuallyEq ((eventually_lt_nhds h).mono fun _ h=>Real.smoothTransition.zero_of_nonpos h.le)).deriv
lemma ch1 {x:ℝ} (h:1<x) : deriv χ x=0 := ((hasDerivAt_const x (1:ℝ)).congr_of_eventuallyEq ((eventually_gt_nhds h).mono fun _ h=>Real.smoothTransition.one_of_one_le h.le)).deriv
def cc (x:ℝ) := (χ x,x*deriv χ x)
def J (R:ℝ) (f:ℝ×ℝ×ℝ→ℝ) (n:ℝ) := ∫ r in (0:ℝ)..R,f (r,cc (n*(R^2-r^2)))
lemma Jl (R:ℚ) (h:(0:ℝ) ≤ R) (f) (c:Continuous f) (p k) (e:∀ r,f (r,1,0)=r^k*ev p (r^2)) : Tendsto (J R f) atTop (𝓝 (it R (sp p) k:ℝ)) := by
  have c1 : Continuous fun x=>x*deriv χ x := continuous_id.mul ((Real.smoothTransition.contDiff (n:=1)).continuous_deriv (by simp))
  have c2 : Continuous cc := Real.smoothTransition.continuous.prodMk c1
  have k1 : HasCompactSupport fun x=>x*deriv χ x := HasCompactSupport.intro (isCompact_Icc (a:=0) (b:=1)) fun x h=>by
    --> x : ℝ;  h : x ∉ Set.Icc 0 1  ⊢ x * deriv χ x = 0
    rcases not_and_or.1 h with h|h
    --> h : ¬0 ≤ x
    · simp [ch0 (not_le.1 h)]
    --> h : ¬x ≤ 1
    · simp [ch1 (not_le.1 h)]
  obtain ⟨M,m⟩ := ((isCompact_Icc (a:=(0:ℝ)) (b:=R)).prod ((isCompact_Icc (a:=(0:ℝ)) (b:=1)).prod (k1.isCompact_range c1))).exists_bound_of_continuousOn c.continuousOn
  --> M : ℝ;  m : ∀ x ∈ Set.Icc 0 ↑R ×ˢ Set.Icc 0 1 ×ˢ Set.range fun x => x * deriv χ x, ‖f x‖ ≤ M
  unfold J
  --> ⊢ Tendsto (fun n => ∫ (r : ℝ) in 0..↑R, f (r, cc (n * (↑R ^ 2 - r ^ 2)))) atTop (𝓝 ↑(it R (sp p) k))
  simp only [←ev_i,ev_sp,←e,intervalIntegral.integral_of_le h,integral_Ioc_eq_integral_Ioo]
  --> ⊢ Tendsto (fun n => ∫ (r : ℝ) in Set.Ioo 0 ↑R, f (r, cc (n * (↑R ^ 2 - r ^ 2))) ∂volume) atTop (𝓝 (∫ (r : ℝ) in Set.Ioo 0 ↑R, f (r, 1, 0) ∂volume))
  have a := ae_restrict_mem (μ:=volume) (measurableSet_Ioo (a:=(0:ℝ)) (b:=R))
  --> a : ∀ᵐ (x : ℝ) ∂volume.restrict (Set.Ioo 0 ↑R), x ∈ Set.Ioo 0 ↑R
  refine tendsto_integral_filter_of_dominated_convergence (fun _=>M) (.of_forall fun n=>Continuous.aestronglyMeasurable (by fun_prop)) (.of_forall fun n=>a.mono fun r h=>m _ ⟨⟨h.1.le,h.2.le⟩,⟨Real.smoothTransition.nonneg _,Real.smoothTransition.le_one _⟩,_,rfl⟩) (integrable_const _) (a.mono fun r h=>tendsto_const_nhds.congr' ?_)
  --> r : ℝ;  h : r ∈ Set.Ioo 0 ↑R
  --> ⊢ (fun x => f (r, 1, 0)) =ᶠ[atTop] fun n => f (r, cc (n * (↑R ^ 2 - r ^ 2)))
  filter_upwards [eventually_gt_atTop (1/((R:ℝ)^2-r^2))] with n l
  --> n : ℝ;  l : 1 / (↑R ^ 2 - r ^ 2) < n  ⊢ f (r, 1, 0) = f (r, cc (n * (↑R ^ 2 - r ^ 2)))
  rw [div_lt_iff₀ (by nlinarith [h.1,h.2])] at l
  --> l : 1 < n * (↑R ^ 2 - r ^ 2)
  simp [cc,ch1 l,Real.smoothTransition.one_of_one_le l.le]
lemma orb (q) (R t a:ℚ) (h:let p:=mu [R^2,-1] q; let N:=it R (sp (mu p p)) 2; 0 ≤ R ∧ 0<N ∧ 4*it R (sp (mu (de p) (de p))) 4<t*N ∧ a*N< it R (sp (mu p p)) 1) (c) : ∃ u,Orb u c R t a := by
  have ep (s) : ev (mu [R^2,-1] q) s=(R^2-s)*ev q s := by simp only [ev_mu,ev]; push_cast; /-> ⊢ (↑R ^ 2 + s * (-1 + s * 0)) * ev q s = (↑R ^ 2 - s) * ev q s -/ ring
  generalize mu [R^2,-1] q=p at *
  --> p : List ℚ;  h : let p := p; …;  ep : ∀ (s : ℝ), ev p s = (↑R ^ 2 - s) * ev q s
  obtain ⟨h0,h1,h2,h3⟩ := h
  --> h0 : 0 ≤ R;  h1 : 0 < it R (sp (mu p p)) 2
  --> h2 : 4 * it R (sp (mu (de p) (de p))) 4 < t * it R (sp (mu p p)) 2
  --> h3 : a * it R (sp (mu p p)) 2 < it R (sp (mu p p)) 1
  rify at h0 h1 h2 h3
  --> h0 : 0 ≤ ↑R;  h1 : 0 < ↑(it R (sp (mu p p)) 2)
  --> h2 : 4 * ↑(it R (sp (mu (de p) (de p))) 4) < ↑t * ↑(it R (sp (mu p p)) 2)
  --> h3 : ↑a * ↑(it R (sp (mu p p)) 2) < ↑(it R (sp (mu p p)) 1)
  let A (k:ℕ) (x:ℝ×ℝ×ℝ) := x.1^k*(ev p (x.1^2)*x.2.1)^2
  let T (x:ℝ×ℝ×ℝ) := x.1^4*(ev (de p) (x.1^2)*x.2.1-ev q (x.1^2)*x.2.2)^2
  have l (k) := Jl R h0 (A k) (by fun_prop) (mu p p) k (by simp [A,sq])
  --> l : ∀ (k : ℕ), Tendsto (J (↑R) (A k)) atTop (𝓝 ↑(it R (sp (mu p p)) k))
  have m := Jl R h0 T (by fun_prop) (mu (de p) (de p)) 4 (by simp [T,sq])
  --> m : Tendsto (J (↑R) T) atTop (𝓝 ↑(it R (sp (mu (de p) (de p))) 4))
  obtain ⟨n,n1,n2,n3⟩ := (((l 2).eventually_const_lt h1).and (((m.const_mul 4).eventually_lt ((l 2).const_mul _) h2).and (((l 2).const_mul _).eventually_lt (l 1) h3))).exists
  --> n : ℝ;  n1 : 0 < J (↑R) (A 2) n;  n2 : 4 * J (↑R) T n < ↑t * J (↑R) (A 2) n
  --> n3 : ↑a * J (↑R) (A 2) n < J (↑R) (A 1) n
  obtain ⟨κ,k0,ra⟩ := radial
  --> κ : ℝ;  k0 : κ > 0
  --> ra : ∀ (c : Space) (R : ℝ) (f : ℝ → ℝ), 0 ≤ R → (∀ r > R, f r = 0) → ∫ (y : Space), f ‖y - c‖ = κ * ∫ (r : ℝ) in 0..R, r ^ 2 * f r
  obtain ⟨z,hz⟩ : ∃ z:ℝ,z^2=1/(κ*J R (A 2) n) := ⟨_,Real.sq_sqrt (by positivity)⟩
  let g (s:ℝ) := z*(ev p s*χ (n*(R^2-s)))
  let g' (s:ℝ) := z*(ev (de p) s*χ (n*(R^2-s))-ev q s*(cc (n*(R^2-s))).2)
  have n0 : 0<n := by
    by_contra! w
    --> w : n ≤ 0  ⊢ False
    refine n1.ne' ((intervalIntegral.integral_congr (g:=fun _=>0) fun r h=>?_).trans (by simp))
    --> r : ℝ;  h : r ∈ Set.uIcc 0 ↑R  ⊢ A 2 (r, cc (n * (↑R ^ 2 - r ^ 2))) = (fun x => 0) r
    rw [Set.uIcc_of_le h0] at h
    --> h : r ∈ Set.Icc 0 ↑R
    simp [A,cc,Real.smoothTransition.zero_of_nonpos (mul_nonpos_of_nonpos_of_nonneg w (by nlinarith [h.1,h.2] : 0 ≤ (R:ℝ)^2-r^2))]
  have ze (r:ℝ) (h:r>R) : g (r^2)=0 ∧ g' (r^2)=0 := by
    have : n*(R^2-r^2)<0 := mul_neg_of_pos_of_neg n0 (by nlinarith)
    simp [g,g',cc,ch0 this,Real.smoothTransition.zero_of_nonpos this.le]
  have cs : ContDiff ℝ (⊤:ℕ∞) χ := Real.smoothTransition.contDiff
  have gs : ContDiff ℝ (⊤:ℕ∞) g := contDiff_const.mul ((ev_s p).mul (cs.comp (by fun_prop)))
  have d (s) : HasDerivAt g (g' s) s := (((ev_d p s).mul ((cs.differentiable (by simp) _).hasDerivAt.comp s (((hasDerivAt_id s).const_sub ((R:ℝ)^2)).const_mul n))).const_mul z).congr_deriv (by simp only [g',cc,ep,Function.comp,id]; /-> s : ℝ  ⊢ z * (ev (de p) s * χ (n * (↑R ^ 2 - s)) + (↑R ^ 2 - s) * ev q s * (deriv χ (n * (↑R ^ 2 - s)) * (n * -1))) = z * (ev (de p) s * χ (n * (↑R ^ 2 - s)) - ev q s * (n * (↑R ^ 2 - s) * deriv χ (n * (↑R ^ 2 - s)))) -/ ring)
  let u (y:Space) := g (‖y-c‖^2)
  have su (y) (h:u y≠0) : ‖y-c‖ ≤ R := not_lt.1 fun l=>h (ze _ l).1
  have ni : Nice u := ⟨gs.comp ((contDiff_norm_sq ℝ).comp (by fun_prop)),HasCompactSupport.intro (isCompact_closedBall c R) fun y h=>by by_contra w; /-> y : Space;  h : y ∉ Metric.closedBall c ↑R;  w : ¬u y = 0  ⊢ False -/ exact h (mem_closedBall_iff_norm.2 (su y w))⟩
  have key (f:ℝ→ℝ) (G) (b:ℝ) (v:∀ r>(R:ℝ),f r=0) (e:∀ r,r^2*f r=z^2*b*G (r,cc (n*(R^2-r^2)))) : ∫ y,f ‖y-c‖=b*J R G n/J R (A 2) n := by
    rw [ra c R f h0 v]; simp only [e,intervalIntegral.integral_const_mul]
    --> ⊢ κ * (z ^ 2 * b * ∫ (x : ℝ) in 0..↑R, G (x, cc (n * (↑R ^ 2 - x ^ 2)))) = b * J (↑R) G n / J (↑R) (A 2) n
    change κ*(z^2*b*J R G n)=_
    --> ⊢ κ * (z ^ 2 * b * J (↑R) G n) = b * J (↑R) G n / J (↑R) (A 2) n
    rw [hz]; /-> ⊢ κ * (1 / (κ * J (↑R) (A 2) n) * b * J (↑R) G n) = b * J (↑R) G n / J (↑R) (A 2) n -/ field_simp
  refine ⟨u,ni,su,?_,?_,?_⟩
  --> ⊢ ∫ (y : Space), u y ^ 2 = 1
  · exact (key (fun r=>g (r^2)^2) (A 2) 1 (fun r h=>by simp [ze r h]) (fun r=>by simp only [g,A,cc]; ring)).trans (by field_simp)
  --> ⊢ ∑ k, ∫ (y : Space), (fderiv ℝ u y) (e3 k) ^ 2 ≤ ↑t
  · rw [←integral_finset_sum _ fun k _=>by simpa only [sq] using ni.j (e3 k) (e3 k)]
    --> ⊢ ∫ (a : Space), ∑ i, (fderiv ℝ u a) (e3 i) ^ 2 ≤ ↑t
    have e (y) : ∑ k,fderiv ℝ u y (e3 k)^2=4*g' (‖y-c‖^2)^2*‖y-c‖^2 := by
      have w : HasFDerivAt u _ y := (d _).comp_hasFDerivAt y ((hasFDerivAt_id (𝕜:=ℝ) y).sub_const c).norm_sq
      --> w : HasFDerivAt u (g' (‖y - c‖ ^ 2) • 2 • (innerSL ℝ) (id y - c) ∘SL ContinuousLinearMap.id ℝ Space) y
      rw [w.fderiv]
      --> ⊢ ∑ k, (g' (‖y - c‖ ^ 2) • 2 • (innerSL ℝ) (id y - c) ∘SL ContinuousLinearMap.id ℝ Space) (e3 k) ^ 2 = …
      conv_rhs => arg 2; rw [EuclideanSpace.real_norm_sq_eq]
      --> ⊢ … = 4 * g' (‖y - c‖ ^ 2) ^ 2 * ∑ i, (y - c).ofLp i ^ 2
      simp [e3,EuclideanSpace.inner_single_right,Fin.sum_univ_three]; /-> ⊢ (g' (‖y - c‖ ^ 2) * (2 * (y.ofLp 0 - c.ofLp 0))) ^ 2 + (g' (‖y - c‖ ^ 2) * (2 * (y.ofLp 1 - c.ofLp 1))) ^ 2 + (g' (‖y - c‖ ^ 2) * (2 * (y.ofLp 2 - c.ofLp 2))) ^ 2 = 4 * g' (‖y - c‖ ^ 2) ^ 2 * ((y.ofLp 0 - c.ofLp 0) ^ 2 + (y.ofLp 1 - c.ofLp 1) ^ 2 + (y.ofLp 2 - c.ofLp 2) ^ 2) -/ ring
    simp only [e]
    --> ⊢ ∫ (a : Space), 4 * g' (‖a - c‖ ^ 2) ^ 2 * ‖a - c‖ ^ 2 ≤ ↑t
    exact (key (fun r=>4*g' (r^2)^2*r^2) T 4 (fun r h=>by simp [ze r h]) (fun r=>by simp only [g',T,cc]; ring)).trans_le ((div_le_iff₀ n1).2 n2.le)
  --> ⊢ ↑a ≤ ∫ (y : Space), 1 / ‖y - c‖ * u y ^ 2
  · refine le_of_le_of_eq ?_ (key (fun r=>1/r*g (r^2)^2) (A 1) 1 (fun r h=>by simp [ze r h]) (fun r=>by
      --> r : ℝ  ⊢ r ^ 2 * (1 / r * g (r ^ 2) ^ 2) = z ^ 2 * 1 * A 1 (r, cc (n * (↑R ^ 2 - r ^ 2)))
      rw [←mul_assoc,show r^2*(1/r)=r by simp [sq]]; simp only [g,A,cc]; ring)).symm
    --> ⊢ ↑a ≤ 1 * J (↑R) (A 1) n / J (↑R) (A 2) n
    rw [le_div_iff₀ n1]; /-> ⊢ ↑a * J (↑R) (A 2) n ≤ 1 * J (↑R) (A 1) n -/ linarith

def Gp : Subgroup (Equiv.Perm (Fin 6)) where
  carrier := {g | ∀ i,(g i).val<3 ↔ i.val<3}
  one_mem' := fun _=>Iff.rfl
  mul_mem' := fun a b i=>(a _).trans (b i)
  inv_mem' := fun {g} a i=>by simpa using (a (g⁻¹ i)).symm
lemma HI.pe {f a} (h:HI f a) (g:Equiv.Perm (Fin 6)) : HI (fun x=>f (x∘g)) a := by
  have m := (volume_measurePreserving_piCongrLeft (fun _:Fin 6=>Space) g).symm
  --> m : MeasurePreserving (⇑(MeasurableEquiv.piCongrLeft (fun x => Space) g).symm) volume volume
  exact ⟨(m.integrable_comp_emb (MeasurableEquiv.measurableEmbedding _)).2 h.1,(m.integral_comp' f).trans h.2⟩
lemma potp (x:C) (g:Equiv.Perm (Fin 6)) : Mo.potential (x∘g)=Mo.potential x := by
  have e (x:C) : ∑ i,∑ j∈Finset.Iio i,1/‖x i-x j‖=(∑ i,∑ j,1/‖x i-x j‖)/2 := by
    simp only [sI]; simp [Fin.sum_univ_six,norm_sub_rev]; ring
  simp only [molecule,coulomb,Finset.sum_sub_distrib,e]
  --> ⊢ (∑ i, ∑ j, 1 / ‖(x ∘ ⇑g) i - (x ∘ ⇑g) j‖) / 2 - ∑ x_1, (List.map (fun n => n.1 / ‖(x ∘ ⇑g) x_1 - n.2‖) nuclei).sum + nuclearRepulsion nuclei = (∑ i, ∑ j, 1 / ‖x i - x j‖) / 2 - ∑ x_1, (List.map (fun n => n.1 / ‖x x_1 - n.2‖) nuclei).sum + nuclearRepulsion nuclei
  congr 2
  --> ⊢ (∑ i, ∑ j, 1 / ‖(x ∘ ⇑g) i - (x ∘ ⇑g) j‖) / 2 = (∑ i, ∑ j, 1 / ‖x i - x j‖) / 2
  · congr 1; /-> ⊢ ∑ i, ∑ j, 1 / ‖(x ∘ ⇑g) i - (x ∘ ⇑g) j‖ = ∑ i, ∑ j, 1 / ‖x i - x j‖ -/ exact Fintype.sum_equiv g _ _ fun i=>Fintype.sum_equiv g _ _ fun j=>rfl
  --> ⊢ ∑ x_1, (List.map (fun n => n.1 / ‖(x ∘ ⇑g) x_1 - n.2‖) nuclei).sum = ∑ x_1, (List.map (fun n => n.1 / ‖x x_1 - n.2‖) nuclei).sum
  · exact Fintype.sum_equiv g _ _ fun i=>rfl
lemma anti (h:St ψ) (dj:∀ (x:C) (a b:Gp),x∘a.1∈tsupport ψ→x∘b.1∈tsupport ψ→a=b) : ∃ φ,Mo.IsState φ ∧ Mo.energy φ=en ψ+nuclearRepulsion nuclei*1 := by
  haveI : Fintype Gp := Fintype.ofFinite _
  obtain ⟨z,hz⟩ : ∃ z:ℝ,z^2=1/(Fintype.card Gp) := ⟨_,Real.sq_sqrt (by positivity)⟩
  let s (g:Gp) : ℝ := z*((Equiv.Perm.sign g.1:ℤ):ℝ)
  have s2 (g) : s g^2=z^2 := by rcases Int.units_eq_one_or (Equiv.Perm.sign g.1) with h|h <;> simp [s,h]
  let L (g:Gp) : C≃L[ℝ]C := (LinearEquiv.funCongrLeft ℝ Space g.1).toContinuousLinearEquiv
  let φ (x:C) := ∑ g,s g*ψ (x∘g.1)
  have key (x:C) (a:Gp→ℝ) (v:∀ g:Gp,x∘g.1∉tsupport ψ→a g=0) : (∑ g,s g*a g)^2=∑ g,z^2*a g^2 := by
    rw [sq,Finset.sum_mul]
    --> ⊢ ∑ i, s i * a i * ∑ g, s g * a g = ∑ g, z ^ 2 * a g ^ 2
    refine Finset.sum_congr rfl fun g _=>?_
    --> g : ↥Gp;  x✝ : g ∈ Finset.univ  ⊢ s g * a g * ∑ g, s g * a g = z ^ 2 * a g ^ 2
    by_cases m:x∘g.1∈tsupport ψ
    --> m : x ∘ ⇑↑g ∈ tsupport ψ
    · rw [Fintype.sum_eq_single g fun b n=>by rw [v b fun w=>n (dj x _ _ w m),mul_zero],←s2 g]; /-> ⊢ s g * a g * (s g * a g) = s g ^ 2 * a g ^ 2 -/ ring
    --> m : x ∘ ⇑↑g ∉ tsupport ψ
    · simp [v g m]
  have p (x:C) : φ x^2=∑ g:Gp,z^2*ψ (x∘g.1)^2 := key x _ fun g=>image_eq_zero_of_notMem_tsupport
  have d (x v:C) : fderiv ℝ φ x v^2=∑ g:Gp,z^2*fderiv ℝ ψ (x∘g.1) (v∘g.1)^2 := by
    have t : HasFDerivAt φ _ x := HasFDerivAt.fun_sum (u:=Finset.univ) fun g _=>((h.1.d _).hasFDerivAt.comp x (L g).hasFDerivAt).const_mul (s g)
    --> t : HasFDerivAt φ (∑ i, s i • fderiv ℝ ψ ((L i) x) ∘SL ↑(L i)) x
    rw [←key x _ fun g m=>by simp [fderiv_of_notMem_tsupport ℝ m],t.fderiv,ContinuousLinearMap.sum_apply]; /-> ⊢ (∑ i, (s i • fderiv ℝ ψ ((L i) x) ∘SL ↑(L i)) v) ^ 2 = (∑ g, s g * (fderiv ℝ ψ (x ∘ ⇑↑g)) (v ∘ ⇑↑g)) ^ 2 -/ rfl
  have av {f a} (i:HI f a) : ∫ x:C,∑ g:Gp,z^2*f (x∘g.1)=a := by
    rw [(HI.sum Finset.univ fun g:Gp=>(i.pe g.1).mul (z^2)).2]; /-> ⊢ ∑ i, z ^ 2 * a = a -/ simp [hz]
  refine ⟨φ,⟨ContDiff.sum fun g _=>contDiff_const.mul (h.s.comp (L g).contDiff),?_,?_,by simp only [p]; exact av h.one⟩,?_⟩
  --> ⊢ HasCompactSupport φ
  · rw [show φ=∑ g,fun x:C=>s g*ψ (x∘g.1) by ext; /-> x✝ : C  ⊢ φ x✝ = (∑ g, fun x => s g * ψ (x ∘ ⇑↑g)) x✝ -/ simp [φ]]
    --> ⊢ HasCompactSupport (∑ g, fun x => s g * ψ (x ∘ ⇑↑g))
    exact Finset.sum_induction _ HasCompactSupport (fun _ _=>HasCompactSupport.add) HasCompactSupport.zero fun g _=>(h.k.comp_homeomorph (L g).toHomeomorph).mul_left (f:=fun _=>s g)
  --> ⊢ Mo.Allowed φ
  · intro i j n e x
    --> i j : Fin 6;  n : i ≠ j;  e : ↑i < 3 ↔ ↑j < 3;  x : Fin 6 → Space  ⊢ φ (x ∘ ⇑(Equiv.swap i j)) = -φ x
    let w : Gp := ⟨Equiv.swap i j,fun l=>by rw [Equiv.swap_apply_def]; /-> l : Fin 6  ⊢ ↑(if l = i then j else if l = j then i else l) < 3 ↔ ↑l < 3 -/ split_ifs <;> subst_vars <;> tauto⟩
    simp only [φ,←Finset.sum_neg_distrib]
    --> ⊢ ∑ g, s g * ψ ((x ∘ ⇑(Equiv.swap i j)) ∘ ⇑↑g) = ∑ x_1, -(s x_1 * ψ (x ∘ ⇑↑x_1))
    refine Fintype.sum_equiv (Equiv.mulLeft w) _ _ fun g=>?_
    --> g : ↥Gp
    --> ⊢ s g * ψ ((x ∘ ⇑(Equiv.swap i j)) ∘ ⇑↑g) = -(s ((Equiv.mulLeft w) g) * ψ (x ∘ ⇑↑((Equiv.mulLeft w) g)))
    simp [s,w,n,Function.comp_assoc]
  --> ⊢ Mo.energy φ = en ψ + nuclearRepulsion nuclei * 1
  · rw [←av h.e]; unfold Particles.energy; congr 1; ext x
    --> x : Fin 6 → Space  ⊢ kinetic Mo.mass φ x + Mo.potential x * φ x ^ 2 = ∑ g, z ^ 2 * den ψ (x ∘ ⇑↑g)
    simp only [den,mul_add,Finset.sum_add_distrib,potp,p]
    --> ⊢ kinetic Mo.mass φ x + Mo.potential x * ∑ g, z ^ 2 * ψ (x ∘ ⇑↑g) ^ 2 = ∑ x_1, z ^ 2 * kinetic Mo.mass ψ (x ∘ ⇑↑x_1) + ∑ x_1, z ^ 2 * (Mo.potential x * ψ (x ∘ ⇑↑x_1) ^ 2)
    congr 1
    --> ⊢ kinetic Mo.mass φ x = ∑ x_1, z ^ 2 * kinetic Mo.mass ψ (x ∘ ⇑↑x_1)
    · simp only [kinetic,molecule,d,Finset.sum_div,Finset.mul_sum]
      --> ⊢ ∑ x_1, ∑ x_2, ∑ i, z ^ 2 * (fderiv ℝ ψ (x ∘ ⇑↑i)) (Pi.single x_1 (EuclideanSpace.single x_2 1) ∘ ⇑↑i) ^ 2 / (2 * 1) = ∑ x_1, ∑ x_2, ∑ i, z ^ 2 * ((fderiv ℝ ψ (x ∘ ⇑↑x_1)) (Pi.single x_2 (EuclideanSpace.single i 1)) ^ 2 / (2 * 1))
      rw [Finset.sum_congr rfl fun i _=>Finset.sum_comm,Finset.sum_comm]
      --> ⊢ ∑ y, ∑ x_1, ∑ x_2, z ^ 2 * (fderiv ℝ ψ (x ∘ ⇑↑y)) (… ∘ ⇑↑y) ^ 2 / (2 * 1) = …
      refine Finset.sum_congr rfl fun g _=>Fintype.sum_equiv g.1.symm _ _ fun i=>?_
      --> g : ↥Gp;  x✝ : g ∈ Finset.univ;  i : Fin 6
      --> ⊢ ∑ x_1, z ^ 2 * (fderiv ℝ ψ (x ∘ ⇑↑g)) (Pi.single i (EuclideanSpace.single x_1 1) ∘ ⇑↑g) ^ 2 / (2 * 1) = ∑ i_1, z ^ 2 * ((fderiv ℝ ψ (x ∘ ⇑↑g)) (Pi.single ((Equiv.symm ↑g) i) (EuclideanSpace.single i_1 1)) ^ 2 / (2 * 1))
      simp only [Pi.single_comp_equiv,mul_div_assoc]
    --> ⊢ Mo.potential x * ∑ g, z ^ 2 * ψ (x ∘ ⇑↑g) ^ 2 = ∑ x_1, z ^ 2 * (Mo.potential x * ψ (x ∘ ⇑↑x_1) ^ 2)
    · rw [Finset.mul_sum]; /-> ⊢ ∑ i, Mo.potential x * (z ^ 2 * ψ (x ∘ ⇑↑i) ^ 2) = ∑ x_1, z ^ 2 * (Mo.potential x * ψ (x ∘ ⇑↑x_1) ^ 2) -/ exact Finset.sum_congr rfl fun _ _=>by ring
lemma prd {u:Fin 6→Space→ℝ} {c:C} {R t a:Fin 6→ℝ} (o:∀ i,Orb (u i) (c i) (R i) (t i) (a i)) : ∃ ψ,St ψ ∧ (∀ x∈tsupport ψ,∀ i,‖x i-c i‖ ≤ R i) ∧ (∀ i,B ψ i i ≤ t i) ∧ (∀ i j,i≠j→B ψ i j=0) ∧ ∀ i,a i ≤ V ψ (fun x=>x i-c i) := by
  let φ (x:C) := ∏ i,u i (x i)
  have su (x) (h:x∈tsupport φ) (i) : ‖x i-c i‖ ≤ R i :=
    closure_minimal (t:={x:C|‖x i-c i‖ ≤ R i}) (fun y (h:φ y≠0)=>(o i).su _ (Finset.prod_ne_zero_iff.1 h i (by simp))) (isClosed_le (by fun_prop) (by fun_prop)) h
  have fu (f g:Fin 6→Space→ℝ) : ∫ x:C,(∏ i,f i (x i))*∏ i,g i (x i)=∏ i,∫ y,f i y*g i y := by
    simp only [←Finset.prod_mul_distrib]; /-> ⊢ ∫ (x : C), ∏ x_1, f x_1 (x x_1) * g x_1 (x x_1) = ∏ i, ∫ (y : Space), f i y * g i y -/ exact integral_fintype_prod_volume_eq_prod (fun i y=>f i y*g i y)
  let v (i k j y) := if j=i then fderiv ℝ (u j) y (e3 k) else u j y
  have d (x i k) : fderiv ℝ φ x (ee i k)=∏ j,v i k j (x j) := by
    have w : HasFDerivAt φ _ x := HasFDerivAt.finset_prod (u:=Finset.univ) fun j _=>((o j).ni.d _).hasFDerivAt.comp x (pr j).hasFDerivAt
    --> w : HasFDerivAt φ (∑ i, (∏ j ∈ Finset.univ.erase i, u j (x j)) • fderiv ℝ (u i) (x i) ∘SL pr i) x
    rw [w.fderiv,ContinuousLinearMap.sum_apply,Fintype.sum_eq_single i fun j n=>by simp [ee,n],←Finset.prod_erase_mul Finset.univ _ (Finset.mem_univ i)]
    --> ⊢ ((∏ j ∈ Finset.univ.erase i, u j (x j)) • fderiv ℝ (u i) (x i) ∘SL pr i) (ee i k) = (∏ x_1 ∈ Finset.univ.erase i, v i k x_1 (x x_1)) * v i k i (x i)
    rw [ContinuousLinearMap.smul_apply,smul_eq_mul]
    --> ⊢ … * (fderiv ℝ (u i) (x i) ∘SL pr i) (ee i k) = …
    congr 1
    --> ⊢ ∏ j ∈ Finset.univ.erase i, u j (x j) = ∏ x_1 ∈ Finset.univ.erase i, v i k x_1 (x x_1)
    · exact Finset.prod_congr rfl fun j m=>by simp [v,Finset.ne_of_mem_erase m]
    --> ⊢ (fderiv ℝ (u i) (x i) ∘SL pr i) (ee i k) = v i k i (x i)
    · simp [v,ee]
  have n (i) := (o i).n
  --> n : ∀ (i : Fin 6), ∫ (y : Space), u i y ^ 2 = 1
  refine ⟨φ,⟨⟨contDiff_prod fun i _=>(o i).ni.s.comp (pr i).contDiff,(isCompact_univ_pi fun i=>isCompact_closedBall (c i) (R i)).of_isClosed_subset (isClosed_tsupport _) fun x h i _=>mem_closedBall_iff_norm.2 (su x h i)⟩,?_⟩,su,fun i=>?_,fun i j w=>?_,fun i=>?_⟩
  --> ⊢ ∫ (x : C), φ x ^ 2 = 1
  · simpa [←sq,n] using fu u u
  --> i : Fin 6  ⊢ B φ i i ≤ t i
  · refine le_of_eq_of_le (Finset.sum_congr rfl fun k _=>?_) (o i).t
    --> k : Fin 3;  x✝ : k ∈ Finset.univ
    --> ⊢ ∫ (x : C), (fderiv ℝ φ x) (ee i k) * (fderiv ℝ φ x) (ee i k) = ∫ (y : Space), (fderiv ℝ (u i) y) (e3 k) ^ 2
    simp only [d]; rw [fu,Fintype.prod_eq_single i fun j w=>by simp [v,w,←sq,n]]; /-> ⊢ ∫ (y : Space), v i k i y * v i k i y = ∫ (y : Space), (fderiv ℝ (u i) y) (e3 k) ^ 2 -/ simp [v,sq]
  --> i j : Fin 6;  w : i ≠ j  ⊢ B φ i j = 0
  · refine Finset.sum_eq_zero fun k _=>?_
    --> k : Fin 3;  x✝ : k ∈ Finset.univ  ⊢ ∫ (x : C), (fderiv ℝ φ x) (ee i k) * (fderiv ℝ φ x) (ee j k) = 0
    simp only [d]; rw [fu]; apply Finset.prod_eq_zero (Finset.mem_univ i)
    --> ⊢ ∫ (y : Space), v i k i y * v j k i y = 0
    have h := (o i).ni
    --> h : Nice (u i)
    have := (ibp (f:=u i*u i) ((h.s.mul h.s).of_le (by simp)) h.k.mul_left (e3 k)).2
    --> this : ∫ (x : Space), (fderiv ℝ (u i * u i) x) (e3 k) = 0
    simp only [fderiv_mul (h.d _) (h.d _),ContinuousLinearMap.add_apply,←two_mul,integral_const_mul] at this
    --> this : 2 * ∫ (a : Space), (u i a • fderiv ℝ (u i) a) (e3 k) = 0
    simpa [v,w,mul_comm] using this
  --> i : Fin 6  ⊢ a i ≤ V φ fun x => x i - c i
  · have := fu (fun j y=>(if j=i then 1/‖y-c i‖ else 1)*u j y) u
    --> this : ∫ (x : C), (∏ i_1, (if i_1 = i then 1 / ‖x i_1 - c i‖ else 1) * u i_1 (x i_1)) * ∏ i, u i (x i) = ∏ i_1, ∫ (y : Space), (if i_1 = i then 1 / ‖y - c i‖ else 1) * u i_1 y * u i_1 y
    conv_rhs at this => rw [Fintype.prod_eq_single i fun j w=>by simp [w,←sq,n]]
    --> this : … = ∫ (y : Space), (if i = i then 1 / ‖y - c i‖ else 1) * u i y * u i y
    simp only [Finset.prod_mul_distrib,Finset.prod_ite_eq',Finset.mem_univ,if_true,mul_assoc,←sq] at this
    --> this : ∫ (x : C), 1 / ‖x i - c i‖ * (∏ x_1, u x_1 (x x_1)) ^ 2 = ∫ (y : Space), 1 / ‖y - c i‖ * u i y ^ 2
    exact (o i).a.trans this.ge
def zz : Fin 6→ℝ := ![-4,4,1000000,-4,4,-1000000]
def RR (i:Fin 6) : ℝ := if i.val%3=2 then 1000 else 3/2
lemma trial : ∃ φ,Mo.IsState φ ∧ Mo.energy φ ≤  -342007/12500+nuclearRepulsion nuclei := by
  let c : C := fun i=>!₂[0,0,zz i]
  have (i:Fin 6) : ∃ u,Orb u (c i) (RR i) (if i.val%3=2 then 1/10000 else 1361749/100000) (if i.val%3=2 then 0 else 368319/100000) := by
    unfold RR; split_ifs
    · simpa using orb [1] 1000 (1/10000) 0 (by decide +kernel) (c i)
    · simpa using orb [-16900173929062707949598632250390, 784053081940805920414002926309898, -61761201903202357514479678450328131, 3718837548681692302887496920551257435, -154314170972029233273453967125199287121, 4542184243794127465829498328457866093525, -98650500817530662707251645222679786583340, 1635981214872636054290613039787279741223396, -21303405274738055670034845050285406884103499, 222833272843079918355121937156885613256552954, -1907429372025742745794678255650254201022162739, 13568542533292601248492933854626709333483001329, -81247995245228254389158556264000537510684326036, 413987845409141522331797851556589550265485307794, -1811542874943765532592268790923758340032210928904, 6861250711157638991076042430390007209550355194640, -22645067076312286863922382808468711953049812363607, 65504569835661397530730708527094019296892269150908, -166900764707367813755289878008153710573616140332035, 376175386533166066289162513876589682282652658305296, -752759913684758560630912708855720178616375921561596, 1341548668437408315372053409714308554019684417379524, -2134880988085144910902004190102091750474823196579944, 3040134055227278586373779454381989098550121372320852, -3880719561925822885980267744459894180009371363940907, 4446354443719891231468209293505070215241271120687085, -4576871969497631835787890643201578763295224040029511, 4234847090097288199802855376602274675073763703707632, -3522669806322515961394879052632860377861360627789266, 2633642875948472204054257774150287273127088646626288, -1768453474555148930962433599301257776570440535511723, 1065332333784484719189976319307544854515216928418030, -574799835114025338619520273123708616251994831192320, 277159278224554075938504476572081977022270713183520, -119092567596281079250547913444380666191353373033074, 45437579179410726897087355554467723249202513376766, -15323570275619835939281285736073268265451612168097, 4542282270693420419983853443115315329409960219445, -1175176423569872087885994231665367205246661473454, 263028022492779318255475486544936120508020218179, -50358020707262978191722849207825001328495207401, 8127013696730496303972659016469801120198340262, -1084122137778959036871907104283331022496531098, 116331708360001406975472548340175193188690841, -9648590885053516178554201424572148875496368, 580403407985425685657307189928579587217600, -22527305532870644025673958034534853776999, 423459661435582174098787748177316064379] (3/2) (1361749/100000) (368319/100000) (by decide +kernel) (c i)
  choose u o using this
  obtain ⟨ψ,h,su,t,z,a⟩ := prd o
  have tri (i j) (x y:Space) (p:‖x-c i‖ ≤ RR i) (q:‖y-c j‖ ≤ RR j) : |zz i-zz j|-RR i-RR j ≤ ‖x-y‖ := by
    have := dist_triangle4 (c i) x y (c j)
    rw [dist_comm _ x] at this; simp only [dist_eq_norm] at this
    have e : ‖c i-c j‖=_ := nz _ _
    linarith
  have sep (i j:Fin 6) : (i.val<3↔j.val<3)→|zz i-zz j|-RR i-RR j ≤ 0→i=j := by
    fin_cases i <;> fin_cases j <;> norm_num [zz,RR]
  obtain ⟨φ,s,e⟩ := anti h fun x f g p q=>Subtype.ext (Equiv.ext fun i=>by
    obtain ⟨j,e⟩ := g.1.surjective (f.1 i)
    have := sep i j (by rw [←f.2 i,←g.2 j,e]) ((tri i j _ _ (su _ p i) (su _ q j)).trans (by simp [e]))
    rw [←e,this])
  refine ⟨φ,s,?_⟩
  have mo (x) {p q:ℝ} (l:x∈tsupport ψ→p ≤ q) : p*ψ x^2 ≤ q*ψ x^2 := by
    by_cases m:x∈tsupport ψ
    · grw [l m]
    · simp [image_eq_zero_of_notMem_tsupport m]
  have far (i j) (p:0 < |zz i-zz j|-RR i-RR j) := (h.h2 i j).le (h.one.mul _) fun x=>mo x fun m=>one_div_le_one_div_of_le p (tri i j _ _ (su x m i) (su x m j))
  have oth (i b) (p:‖c i-nu b‖=8) := (h.one.mul (1/(8+3/2))).le (h.g1 i (nu b)).1
  have ot (i b) (p:c i=nu (!b)) (r:RR i=3/2) : 1/(8+3/2)*1 ≤ V ψ (fun x=>x i-nu b) := by
    have p : ‖c i-nu b‖=8 := by simp [p,nud]
    refine oth i b p fun x=>mo x fun m=>?_
    apply one_div_le_one_div_of_le <;> linarith [su x m i,norm_sub_rev (x i) (c i),norm_sub_le_norm_sub_add_norm_sub (x i) (c i) (nu b),norm_sub_le_norm_sub_add_norm_sub (c i) (x i) (nu b)]
  have near (i j) (n:j≠i) : 2*(2609/1000)*V ψ (fun x=>x i-x j)-(2609/1000)^2*1 ≤ K ψ (fun l=>if l=i then 1/2 else if l=j then -1/2 else 0) :=
    le_of_tendsto' (((h.g2 i j n).2.const_mul _).sub_const _) fun m=>by
      simpa using unc h (pr i-pr j) (fun l=>if l=i then 1/2 else if l=j then -1/2 else 0) (fun k=>by simp [n]; module) 0 (2609/1000) (by norm_num) m
  have n1 := near 3 0 (by decide)
  have n2 := near 4 1 (by decide)
  simp [K,Fin.sum_univ_six,z] at n1 n2
  have v0 (i:Fin 6) (b) : 0 ≤ V ψ (fun x=>x i-nu b) := integral_nonneg fun x=>by positivity
  have t0 := t 0
  norm_num at t0
  have z0 : zz 0=-4 := rfl
  have a0 : 368319/100000 ≤ V ψ (fun x=>x 0-nu false) := a 0
  have t1 := t 1
  norm_num at t1
  have z1 : zz 1=4 := rfl
  have a1 : 368319/100000 ≤ V ψ (fun x=>x 1-nu true) := a 1
  have f10 := far 1 0 (by norm_num [z1,z0,RR])
  norm_num [z1,z0,RR] at f10
  have t2 := t 2
  norm_num at t2
  have z2 : zz 2=1000000 := rfl
  have f20 := far 2 0 (by norm_num [z2,z0,RR])
  norm_num [z2,z0,RR] at f20
  have f21 := far 2 1 (by norm_num [z2,z1,RR])
  norm_num [z2,z1,RR] at f21
  have t3 := t 3
  norm_num at t3
  have z3 : zz 3=-4 := rfl
  have a3 : 368319/100000 ≤ V ψ (fun x=>x 3-nu false) := a 3
  have f31 := far 3 1 (by norm_num [z3,z1,RR])
  norm_num [z3,z1,RR] at f31
  have f32 := far 3 2 (by norm_num [z3,z2,RR])
  norm_num [z3,z2,RR] at f32
  have t4 := t 4
  norm_num at t4
  have z4 : zz 4=4 := rfl
  have a4 : 368319/100000 ≤ V ψ (fun x=>x 4-nu true) := a 4
  have f40 := far 4 0 (by norm_num [z4,z0,RR])
  norm_num [z4,z0,RR] at f40
  have f42 := far 4 2 (by norm_num [z4,z2,RR])
  … (15 more lines like those above)
  norm_num [z5,z4,RR] at f54

  rw [e]
  simp only [en,pot,sI,Fin.sum_univ_six,Fin.reduceLT,if_true,if_false,lt_self_iff_false]
  linarith [v0 2 true,v0 2 false,v0 5 true,v0 5 false,ot 0 true rfl rfl,ot 3 true rfl rfl,ot 1 false rfl rfl,ot 4 false rfl rfl]
theorem main : Facts → Claim (-49.583) ∧ ¬Claim (107.198) := by
  intro _
  --> a✝ : Facts
  have st {ψ} (h:Mo.IsState ψ) : St ψ := ⟨⟨h.1,h.2.1⟩,h.2.2.2⟩
  have e {ψ} (h:Mo.IsState ψ) : Mo.energy ψ=_ := (st h).e.2
  --> e : ∀ {ψ : (Fin 6 → Space) → ℝ}, Mo.IsState ψ → Mo.energy ψ = en ψ + nuclearRepulsion nuclei * 1
  have U {ψ} (h:Mo.IsState ψ) := low (st h) (-4/25) (fld [564028199/2000000000, 1677620087/20000000000, 136486299/10000000000, 69633607/1250000000, -9591274059/20000000000, 53731049517/20000000000, -51331070681/5000000000, 277147291253/10000000000, -27168021541/500000000, 1575841944561/20000000000, -427720998213/5000000000, 700152936921/10000000000, -865660267911/20000000000, 402830764807/20000000000, -69869768629/10000000000, 35477897659/20000000000, -6385625743/20000000000, 770222617/20000000000, -871309/312500000, 1830259/20000000000] (2+10*(-4/25)^2) (268589/25000) (by decide +kernel)) (by norm_num) (by norm_num)
  --> U : ∀ {ψ : (Fin 6 → Space) → ℝ}, Mo.IsState ψ → ↑(2 + 10 * (-4 / 25) ^ 2) * (8211 / 500 - 6 * ↑(268589 / 25000)) ≤ ↑(2 + 10 * (-4 / 25) ^ 2) * en ψ + (4 * (-4 / 25) + 8 * (-4 / 25) ^ 2) * momentumCorrelation ψ
  have D {ψ} (h:Mo.IsState ψ) := low (st h) (6/25) (fld [3220161/10000000, 2094557707/20000000000, 532286463/20000000000, 28255167/5000000000, -677089/4000000000, 71093313/10000000000, -18459733/500000000, 532081101/4000000000, -6977044059/20000000000, 13477235501/20000000000, -19409553999/20000000000, 2095627751/2000000000, -8487166659/10000000000, 5132449599/10000000000, -458230307/2000000000, 1479897011/20000000000, -10447313/625000000, 24927481/10000000000, -4391149/20000000000, 34491/4000000000] (2+10*(6/25)^2) (1185473/100000) (by decide +kernel)) (by norm_num) (by norm_num)
  --> D : ∀ {ψ : (Fin 6 → Space) → ℝ}, Mo.IsState ψ → ↑(2 + 10 * (6 / 25) ^ 2) * (8211 / 500 - 6 * ↑(1185473 / 100000)) ≤ ↑(2 + 10 * (6 / 25) ^ 2) * en ψ + (4 * (6 / 25) + 8 * (6 / 25) ^ 2) * momentumCorrelation ψ
  push_cast at U D
  --> U : ∀ {ψ : (Fin 6 → Space) → ℝ}, Mo.IsState ψ → (2 + 10 * (-4 / 25) ^ 2) * (8211 / 500 - 6 * (268589 / 25000)) ≤ (2 + 10 * (-4 / 25) ^ 2) * en ψ + …
  --> D : ∀ {ψ : (Fin 6 → Space) → ℝ}, Mo.IsState ψ → (2 + 10 * (6 / 25) ^ 2) * (8211 / 500 - 6 * (1185473 / 100000)) ≤ (2 + 10 * (6 / 25) ^ 2) * en ψ + …
  obtain ⟨φ,s,t⟩ := trial
  --> φ : (Fin 6 → Space) → ℝ;  s : Mo.IsState φ
  --> t : Mo.energy φ ≤ -342007 / 12500 + nuclearRepulsion nuclei
  have g : Mo.groundEnergy ≤ Mo.energy φ := csInf_le ⟨-100+nuclearRepulsion nuclei,by rintro _ ⟨ψ,h,rfl⟩; linarith [U h,D h,e h]⟩ ⟨φ,s,rfl⟩
  let S := {a:ℝ|∃ ε>0,∀ ψ,Mo.IsState ψ→Mo.energy ψ ≤ Mo.groundEnergy+ε→a ≤ momentumCorrelation ψ}
  have m : -49.583∈S := ⟨1/100000,by norm_num,fun ψ h l=>by linarith [D h,e h]⟩
  have b : ∀ a∈S,a ≤  107.198-0.0001 := by
    rintro a ⟨ε,p,q⟩
    --> a ε : ℝ;  p : ε > 0
    --> q : ∀ (ψ : (Fin 6 → Space) → ℝ), Mo.IsState ψ → Mo.energy ψ ≤ Mo.groundEnergy + ε → a ≤ momentumCorrelation ψ
    obtain ⟨_,⟨ψ,h,rfl⟩,l⟩ := Real.lt_sInf_add_pos (s:=Mo.energy '' {ψ|Mo.IsState ψ}) ⟨_,φ,s,rfl⟩ (lt_min p (by norm_num : (0:ℝ)<1/100000))
    --> ψ : (Fin 6 → Space) → ℝ;  h : ψ ∈ {ψ | Mo.IsState ψ}
    --> l : Mo.energy ψ < sInf (Mo.energy '' {ψ | Mo.IsState ψ}) + min ε (1 / 100000)
    change _<Mo.groundEnergy+_ at l
    --> l : Mo.energy ψ < Mo.groundEnergy + min ε (1 / 100000)
    linarith [q ψ h (by linarith [min_le_left ε (1/100000)]),min_le_right ε (1/100000),U h,e h]
  exact ⟨le_csSup ⟨_,b⟩ m,not_le.2 ((csSup_le ⟨_,m⟩ b).trans_lt (by norm_num))⟩
end
```
